# Li₂BNH₅: form factor: bounds proved in Lean

## Problem

I want rigorous lower and upper bounds on the real part of the X-ray form factor in the ground state of the cluster Li₂BNH₅. That is the mean of Σ cos(q · rᵢ), where rᵢ is electron i's position and q = (0, 1.8, 0) bohr⁻¹. The Hamiltonian is the nonrelativistic Coulomb one, with fixed point nuclei, whose positions the Lean file below gives in bohr. If the lowest level is degenerate, I want the least value over its real wave functions.

## Result

The exact value is between -8.92922 and 14.27141.

## The claim in Lean 4

```lean
import Mathlib

open MeasureTheory

abbrev Space := EuclideanSpace ℝ (Fin 3)

/-- `N` quantum particles: their masses, their potential energy, and a condition on their wave function. -/
structure Particles (N : ℕ) where
  mass : Fin N → ℝ
  potential : (Fin N → Space) → ℝ
  Allowed : ((Fin N → Space) → ℝ) → Prop

def Particles.IsState {N : ℕ} (S : Particles N) (ψ : (Fin N → Space) → ℝ) : Prop :=
  ContDiff ℝ (⊤ : ℕ∞) ψ ∧ HasCompactSupport ψ ∧ S.Allowed ψ ∧ ∫ x, ψ x ^ 2 = 1

noncomputable def kinetic {N : ℕ} (mass : Fin N → ℝ) (ψ : (Fin N → Space) → ℝ)
    (x : Fin N → Space) : ℝ :=
  ∑ i, ∑ k, fderiv ℝ ψ x (Pi.single i (EuclideanSpace.single k 1)) ^ 2 / (2 * mass i)

noncomputable def Particles.energy {N : ℕ} (S : Particles N) (ψ : (Fin N → Space) → ℝ) : ℝ :=
  ∫ x, (kinetic S.mass ψ x + S.potential x * ψ x ^ 2)

noncomputable def Particles.groundEnergy {N : ℕ} (S : Particles N) : ℝ :=
  sInf (S.energy '' {ψ | S.IsState ψ})

/-- The Pauli principle for electrons, of which the first `up` have spin up and the rest spin down. -/
def Pauli {N : ℕ} (up : ℕ) (ψ : (Fin N → Space) → ℝ) : Prop :=
  ∀ i j : Fin N, i ≠ j → (i.val < up ↔ j.val < up) → ∀ x, ψ (x ∘ Equiv.swap i j) = -ψ x

/-- The Coulomb energy of electrons at `x`, among nuclei given as (charge, position). -/
noncomputable def coulomb {N : ℕ} (nuclei : List (ℝ × Space)) (x : Fin N → Space) : ℝ :=
  ∑ i, ((∑ j ∈ Finset.Iio i, 1 / ‖x i - x j‖) - (nuclei.map fun n => n.1 / ‖x i - n.2‖).sum)

/-- The Coulomb repulsion of the nuclei, with each pair counted once. -/
noncomputable def nuclearRepulsion : List (ℝ × Space) → ℝ
  | [] => 0
  | n :: rest => (rest.map fun m => n.1 * m.1 / ‖n.2 - m.2‖).sum + nuclearRepulsion rest

/-- `N` electrons, `up` of them with spin up, among fixed nuclei. -/
noncomputable def molecule (N up : ℕ) (nuclei : List (ℝ × Space)) : Particles N where
  mass _ := 1
  potential x := coulomb nuclei x + nuclearRepulsion nuclei
  Allowed := Pauli up

/-- The same particles, with a further condition on their wave function. -/
def Particles.restrict {N : ℕ} (S : Particles N) (P : ((Fin N → Space) → ℝ) → Prop) : Particles N :=
  { S with Allowed := fun ψ => S.Allowed ψ ∧ P ψ }

/-- The same particles, with `V` added to their potential energy. -/
def Particles.perturb {N : ℕ} (S : Particles N) (V : (Fin N → Space) → ℝ) : Particles N :=
  { S with potential := fun x => S.potential x + V x }

/-- The energy levels, by the min-max principle. They are counted from 0, with multiplicity. -/
noncomputable def Particles.level {N : ℕ} (S : Particles N) (k : ℕ) : ℝ :=
  sInf {E | ∃ ψ : Fin (k + 1) → (Fin N → Space) → ℝ, ∀ c : Fin (k + 1) → ℝ, ∑ a, c a ^ 2 = 1 →
    S.IsState (∑ a, c a • ψ a) ∧ S.energy (∑ a, c a • ψ a) ≤ E}

noncomputable def mean {N : ℕ} (f ψ : (Fin N → Space) → ℝ) : ℝ :=
  ∫ x, f x * ψ x ^ 2

/-- The value of `A` in the ground state, or its least value if there are several: the lower limit of
`A ψ` as the energy of `ψ` tends to the lowest. -/
noncomputable def Particles.groundValue {N : ℕ} (S : Particles N) (A : ((Fin N → Space) → ℝ) → ℝ) : ℝ :=
  sSup {a | ∃ ε > 0, ∀ ψ, S.IsState ψ → S.energy ψ ≤ S.groundEnergy + ε → a ≤ A ψ}

noncomputable def nuclei : List (ℝ × Space) :=
  [(7, !₂[0.935, 0.696, 0.698]), (5, !₂[-1.06, 0.876, 2.357]), (3, !₂[0.19, -3.006, 0.742]),
   (3, !₂[0.44, -0.46, -2.823]), (1, !₂[-1.245, 2.348, -5.292]), (1, !₂[-0.083, -3.651, -2.456]),
   (1, !₂[-2.682, -0.786, 2.494]), (1, !₂[2.315, 2.018, 0.977]), (1, !₂[-1.442, 1.217, -6.15])]

noncomputable def quantity : ℝ :=
  (molecule 23 12 nuclei).groundValue (mean fun x => ∑ i, Real.cos (inner ℝ !₂[0, 1.8, 0] (x i)))

def Claim (bound : ℝ) : Prop :=
  bound ≤ quantity
```

## Numerical facts

These assertions were checked in ball arithmetic. The proof assumes them, as the proposition `Facts` about exact real numbers, with their definitions in the namespace `Numerics`. A body of `...` stands for an array in the certificate.

```python
# Left out here: 87 repetitive lines, which define qm_cell, qm_below_gaussian, qm_below_shell, qm_below_soft, qm_below_power, qm_below_poles, qm_gauss_derivative, qm_gauss_coefficient, qm_boys_down, qm_hermite_coulomb, qm_expansion, qm_product and more.

def nZ(a: Nat) -> Real:
    return real(7) if a == 0 else real(5) if a == 1 else real(3) if a == 2 else real(3) if a == 3 else real(1)
def pick3(k: Nat, x: Real, y: Real, z: Real) -> Real:
    return x if k == 0 else y if k == 1 else z
def nX(a: Nat, k: Nat) -> Real:
    return (pick3(k,0.935,0.696,0.698) if a == 0 else pick3(k,-1.06,0.876,2.357) if a == 1 else pick3(k,0.19,-3.006,0.742) if a == 2 else pick3(k,0.44,-0.46,-2.823) if a == 3 else pick3(k,-1.245,2.348,-5.292) if a == 4 else pick3(k,-0.083,-3.651,-2.456) if a == 5 else pick3(k,-2.682,-0.786,2.494) if a == 6 else pick3(k,2.315,2.018,0.977) if a == 7 else pick3(k,-1.442,1.217,-6.15))
Enn = sum(nZ(a)*nZ(b)/sqrt(sum((nX(a,k)-nX(b,k))**2 for k in range(3))) for a in range(9) for b in range(a))
def sg(e: Nat) -> Real:
    return -1 if e == 0 else 1

@table(11,11)
def Pc(n: Nat, k: Nat) -> Real:
    return (real(1) if k == 0 else 0) if n == 0 else ((2*real(n-1)+1)*(0 if k == 0 else Pc(n-1,k-1))-real(n-1)*Pc(n-2,k))/(real(n-1)+1)
def nr(n: Nat) -> Real:
    return sqrt(2*real(n)+1)/sqrt(2)
@table(10,10)
def Lc(n: Nat, k: Nat) -> Real:
    return nr(n)*Pc(n,k)
def dP(n: Nat, k: Nat) -> Real:
    return 2*real(k)+1 if (n+k) % 2 == 1 else 0
@table(64)
def mo(k: Nat) -> Real:
    return 2/(real(k)+1) if k % 2 == 0 else 0
@table(9,9,17)
def LL(n: Nat, m: Nat, a: Nat) -> Real:
    return sum(Lc(n,k)*Lc(m,l) if k+l == a else 0 for k in range(n+1) for l in range(m+1))
assert all((real(m)+1)*Pc(n,m+1) == sum(dP(n,k)*Pc(k,m) for k in range(n)) for n in range(10) for m in range(10))

def nT() -> Nat: ...
def tn(T: Nat) -> Nat: ...
def tn2(T: Nat) -> Nat: ...
def tN(T: Nat) -> Nat: ...
def tL(T: Nat) -> Nat: ...
def mxN() -> Nat: ...
def mxn() -> Nat: ...
def al(T: Nat, i: Nat, d: Nat) -> Nat: ...
def tok(T: Nat, d: Nat, i: Nat) -> Nat: ...
def vf(T: Nat, p: Nat) -> Nat: ...
def va(T: Nat, p: Nat) -> Nat: ...
def vb(T: Nat, p: Nat) -> Nat: ...
@table(nT(),6,10,10)
def cnt(T: Nat, f: Nat, a: Nat, b: Nat) -> Nat:
    return sum(1 if tn(T) <= p and vf(T,p) == f and va(T,p) == a and vb(T,p) == b else 0 for p in range(tN(T)))
def Ps(T: Nat, j: Nat, p: Nat) -> Real: ...
@table(nT(),3,mxN(),mxN())
def Dm(T: Nat, d: Nat, i: Nat, j: Nat) -> Real:
    return sum(nr(al(T,i,d))/nr(k)*dP(al(T,i,d),k) if al(T,j,d) == k and al(T,j,(d+1)%3) == al(T,i,(d+1)%3) and al(T,j,(d+2)%3) == al(T,i,(d+2)%3) else 0 for k in range(al(T,i,d)))
@table(nT(),3,mxN(),mxN())
def Gm(T: Nat, d: Nat, i: Nat, p: Nat) -> Real:
    return sum(sg(e)*sum(Lc(al(T,i,d),k)*sg(e)**k for k in range(al(T,i,d)+1))*(Lc(al(T,i,(d+1)%3),va(T,p))*Lc(al(T,i,(d+2)%3),vb(T,p)) if tn(T) <= p and vf(T,p) == 2*d+e and va(T,p) <= al(T,i,(d+1)%3) and vb(T,p) <= al(T,i,(d+2)%3) else 0) for e in range(2)) - (Dm(T,d,i,p) if p < tn(T) else 0)
@table(nT(),3,mxN(),mxN())
def Hm(T: Nat, d: Nat, i: Nat, p: Nat) -> Real:
    return Gm(T,d,i,p) - (sum(Dm(T,d,j,i)*Ps(T,j,p) for j in range(tn(T))) if i < tn(T) else 0)
def theta(T: Nat) -> Real: ...
@table(nT(),mxN(),mxN())
def Km(T: Nat, p: Nat, q: Nat) -> Real:
    return sum(Gm(T,d,i,p)*Gm(T,d,i,q)-theta(T)*(Hm(T,d,i,p)*Hm(T,d,i,q)) if tok(T,d,i) == 1 else 0 for d in range(3) for i in range(tn2(T))) if p < tN(T) and q < tN(T) else 0
assert all(tn(T) <= tn2(T) and tn(T) <= tN(T) and 0 <= theta(T) and theta(T) <= 1 for T in range(nT()))
assert all(i == j or al(T,i,0) != al(T,j,0) or al(T,i,1) != al(T,j,1) or al(T,i,2) != al(T,j,2) for T in range(nT()) for i in range(tn2(T)) for j in range(tn2(T)))
assert all(tL(T) <= a*(a+1)+b*(b+1)+c*(c+1) or sum(1 if al(T,i,0) == a and al(T,i,1) == b and al(T,i,2) == c else 0 for i in range(tn(T))) != 0 for T in range(nT()) for a in range(tL(T)) for b in range(tL(T)) for c in range(tL(T)))
assert all(tok(T,d,i) == 1 for T in range(nT()) for d in range(3) for i in range(tn(T)))
assert all(tok(T,d,i) != 1 or (al(T,i,d) < 10 and all(sum(1 if al(T,j,d) == k and al(T,j,(d+1)%3) == al(T,i,(d+1)%3) and al(T,j,(d+2)%3) == al(T,i,(d+2)%3) else 0 for j in range(tn(T))) == 1 for k in range(al(T,i,d))) and all(cnt(T,2*d+e,a,b) == 1 for e in range(2) for a in range(al(T,i,(d+1)%3)+1) for b in range(al(T,i,(d+2)%3)+1))) for T in range(nT()) for d in range(3) for i in range(tn2(T)))

def nc() -> Nat: ...
def clo(B: Nat, d: Nat) -> Nat: ...
def csz(B: Nat) -> Nat: ...
def org(d: Nat) -> Real:
    return pick3(d, -10.6, -6*pi/1.8, -15.45)
un = pi/1.8/8192
def co(d: Nat, n: Nat) -> Real:
    return org(d)+un*n
def blo(B: Nat, d: Nat) -> Nat:
    return 0 if B == nc() else clo(B,d)
def bhi(B: Nat, d: Nat) -> Nat:
    return (131072 if d == 2 else 98304) if B == nc() else clo(B,d)+csz(B)
@table(nc())
def rad(B: Nat) -> Real:
    return un*csz(B)/2
@table(nc(),3)
def cen(B: Nat, d: Nat) -> Real:
    return co(d,clo(B,d))+rad(B)
def dl(a: Nat, b: Nat, c: Nat) -> Real:
    return (real(1) if a == c else 0)-(real(1) if b == c else 0)
def sel(e: Nat, a: Nat, b: Nat) -> Nat:
    return a if e == 0 else b
def nM() -> Nat: ...
def ms(B: Nat, f: Nat) -> Nat: ...
def mn(m: Nat) -> Nat: ...
def md(m: Nat) -> Nat: ...
def mpos(m: Nat) -> Nat: ...
def flo(m: Nat, B: Nat, d: Nat) -> Nat:
    return 0 if d == md(m) else clo(B,d)
def fhi(m: Nat, B: Nat, d: Nat) -> Nat:
    return 1 if d == md(m) else clo(B,d)+csz(B)
assert all(0 < csz(B) for B in range(nc()))
assert all(sum((real(-1) if C == nc() else 1)*(dl(blo(C,0),bhi(C,0),sel(a,blo(B,0),bhi(B,0)))*dl(blo(C,1),bhi(C,1),sel(b,blo(B,1),bhi(B,1)))*dl(blo(C,2),bhi(C,2),sel(c,blo(B,2),bhi(B,2)))) for C in range(nc()+1)) == 0 for B in range(nc()+1) for a in range(2) for b in range(2) for c in range(2))
assert all(ms(B,f) < nM() and (mn(ms(B,f)) == 0 or (md(ms(B,f)) == f//2 and mpos(ms(B,f)) == clo(B,f//2)+(f%2)*csz(B))) for B in range(nc()) for f in range(6))
assert all(mn(m) == 0 or ms(B,f) != m or all(sum(sg(g%2)*(dl(flo(m,C,0),fhi(m,C,0),sel(a,flo(m,B,0),fhi(m,B,0)))*dl(flo(m,C,1),fhi(m,C,1),sel(b,flo(m,B,1),fhi(m,B,1)))*dl(flo(m,C,2),fhi(m,C,2),sel(c,flo(m,B,2),fhi(m,B,2)))) if ms(C,g) == m else 0 for C in range(nc()) for g in range(6)) == 0 for a in range(2) for b in range(2) for c in range(2)) for m in range(nM()) for B in range(nc()) for f in range(6))

def ng() -> Nat: ...
def ga(g: Nat) -> Real: ...
def gC(g: Nat) -> Nat: ...
def nCX() -> Nat: ...
def cXd(A: Nat, d: Nat) -> Real: ...
@table(nCX(),3)
def cX(A: Nat, d: Nat) -> Real:
    return nX(A,d) if A < 9 else cXd(A,d)
def nI() -> Nat: ...
def iB(I: Nat) -> Nat: ...
def iD(I: Nat) -> Nat: ...
def iv(B: Nat, d: Nat) -> Nat: ...
def node(k: Nat) -> Real: ...
def IM(k: Nat, j: Nat) -> Real: ...
def gf(a: Real, b: Real, r: Real, t: Real) -> Real:
    return exp(-a*(b+r*t)**2)
def gb(I: Nat, g: Nat) -> Real:
    return cen(iB(I),iD(I))-cX(gC(g),iD(I))
@table(nI(),ng())
def gm(I: Nat, g: Nat) -> Real:
    return exp(-min(200,ga(g)*max(0,abs(gb(I,g))-rad(iB(I)))**2))
@table(nI(),ng())
def gl(I: Nat, g: Nat) -> Real:
    return exp(-ga(g)*(abs(gb(I,g))+rad(iB(I)))**2)
@table(nI(),ng())
def gN(I: Nat, g: Nat) -> Nat:
    z = ga(g)*rad(iB(I))**2
    return 0 if 40 < z or gm(I,g) < 0.0000000001 else 5 if z < 0.00001 else 40 if z < 0.001 else 300
@table(nI(),ng(),13)
def pc(I: Nat, g: Nat, k: Nat) -> Real:
    b = gb(I,g)
    return 0 if gN(I,g) == 0 else sum(IM(k,j)*gf(ga(g),b,rad(iB(I)),node(j)) for j in range(13))
def gdev(I: Nat, g: Nat, t: Real) -> Real:
    return abs(gf(ga(g),gb(I,g),rad(iB(I)),t)-(pc(I,g,0)+t*(pc(I,g,1)+t*(pc(I,g,2)+t*(pc(I,g,3)+t*(pc(I,g,4)+t*(pc(I,g,5)+t*(pc(I,g,6)+t*(pc(I,g,7)+t*(pc(I,g,8)+t*(pc(I,g,9)+t*(pc(I,g,10)+t*(pc(I,g,11)+t*pc(I,g,12))))))))))))))
def gmax(I: Nat, g: Nat, i: Nat) -> Real:
    return 0 if i == 0 else max(gmax(I,g,i-1),gdev(I,g,2*real(i-1)/gN(I,g)-1))
@table(nI(),ng())
def ger(I: Nat, g: Nat) -> Real:
    return gm(I,g) if gN(I,g) == 0 else gmax(I,g,gN(I,g)+1)+(ga(g)*rad(iB(I))**2*(2+4*ga(g)*(abs(gb(I,g))+rad(iB(I)))**2)*gm(I,g)+sum(abs(pc(I,g,k))*(real(k)*real(k-1)) for k in range(13)))*(2/gN(I,g))**2/8
@table(nc(),ng())
def Gu(B: Nat, g: Nat) -> Real:
    return gm(iv(B,0),g)*gm(iv(B,1),g)*gm(iv(B,2),g)
def Gl(B: Nat, g: Nat) -> Real:
    return gl(iv(B,0),g)*gl(iv(B,1),g)*gl(iv(B,2),g)
@table(nc(),ng())
def Ge(B: Nat, g: Nat) -> Real:
    return (gm(iv(B,0),g)+ger(iv(B,0),g))*(gm(iv(B,1),g)+ger(iv(B,1),g))*(gm(iv(B,2),g)+ger(iv(B,2),g))-Gu(B,g)
@table(nc(),13)
def cpc(B: Nat, k: Nat) -> Real:
    return sum(IM(k,j)*cos(1.8*(cen(B,1)+rad(B)*node(j))) for j in range(13))
assert all(0 < ga(g) for g in range(ng()))
assert all(iD(iv(B,d)) == d and clo(iB(iv(B,d)),d) == clo(B,d) and csz(iB(iv(B,d))) == csz(B) for B in range(nc()) for d in range(3))
assert all(abs(cos(1.8*(cen(B,1)+rad(B)*(2*real(i)/1500-1)))-sum(cpc(B,k)*(2*real(i)/1500-1)**k for k in range(13))) <= 0.00001 for B in range(nc()) for i in range(1501))
assert all(((1.8*rad(B))**2+sum(abs(cpc(B,k))*(real(k)*real(k-1)) for k in range(13)))*(2/1500)**2/8 <= 0.00003 for B in range(nc()))

def nv() -> Nat: ...
def lam(s: Nat) -> Real: ...
def mu(s: Nat) -> Real: ...
def lev(s: Nat, B: Nat) -> Nat: ...
def vc(s: Nat, l: Nat, g: Nat) -> Real: ...
def v0(s: Nat, l: Nat) -> Real: ...
def act(s: Nat, B: Nat, g: Nat) -> Nat: ...
def ty(B: Nat) -> Nat: ...
def tdeg(T: Nat, d: Nat) -> Nat: ...
def tlo(s: Nat, B: Nat, g: Nat) -> Real:
    return min(vc(s,lev(s,B),g)*Gl(B,g),vc(s,lev(s,B),g)*Gu(B,g))
def ter(s: Nat, B: Nat, g: Nat) -> Real:
    return abs(vc(s,lev(s,B),g))*Ge(B,g)
def Vk(s: Nat, B: Nat) -> Real:
    return v0(s,lev(s,B))-mu(s)-abs(lam(s))*0.00004+sum(-ter(s,B,g) if act(s,B,g) == 1 else tlo(s,B,g) for g in range(nv()))
def Vm(s: Nat, B: Nat) -> Real:
    return v0(s,lev(s,B))-mu(s)-abs(lam(s))*1.00008+sum(tlo(s,B,g)-2*ter(s,B,g) if act(s,B,g) == 1 else tlo(s,B,g) for g in range(nv()))
@table(2,nc(),13,13,13)
def Vc(s: Nat, B: Nat, a: Nat, b: Nat, c: Nat) -> Real:
    return sum(vc(s,lev(s,B),g)*pc(iv(B,0),g,a)*pc(iv(B,1),g,b)*pc(iv(B,2),g,c) if act(s,B,g) == 1 else 0 for g in range(nv())) + (((lam(s)*cpc(B,b)+(Vk(s,B) if b == 0 else 0)) if c == 0 else 0) if a == 0 else 0)
@table(2,nc(),13,13,21)
def S1(s: Nat, B: Nat, a: Nat, b: Nat, k: Nat) -> Real:
    return sum(Vc(s,B,a,b,c)*mo(c+k) for c in range(13))
@table(2,nc(),21,29,21)
def M1(s: Nat, B: Nat, i: Nat, j: Nat, k: Nat) -> Real:
    return sum(mo(a+i)*sum(mo(b+j)*S1(s,B,a,b,k) if (b+j)%2 == 0 else 0 for b in range(13)) if (a+i)%2 == 0 else 0 for a in range(13)) if i < 13+2*tdeg(ty(B),0) and j < 13+2*tdeg(ty(B),1) and k < 13+2*tdeg(ty(B),2) else 0
@table(2,nc(),9,17,9)
def M2(s: Nat, B: Nat, i: Nat, j: Nat, k: Nat) -> Real:
    return sum(Vc(s,B,a,b,c)*M1(s,B,a+i,b+j,c+k) for a in range(13) for b in range(13) for c in range(13)) if i <= 2*tdeg(ty(B),0) and j <= 2*tdeg(ty(B),1) and k <= 2*tdeg(ty(B),2) and i+j+k <= 2*tdeg(ty(B),3) else 0
def A1f(s: Nat, B: Nat, T: Nat, i: Nat, j: Nat) -> Real:
    return sum(0 if LL(al(T,i,0),al(T,j,0),a) == 0 else LL(al(T,i,0),al(T,j,0),a)*sum(0 if LL(al(T,i,1),al(T,j,1),b) == 0 else LL(al(T,i,1),al(T,j,1),b)*sum(LL(al(T,i,2),al(T,j,2),c)*M1(s,B,a,b,c) for c in range(al(T,i,2)+al(T,j,2)+1)) for b in range(al(T,i,1)+al(T,j,1)+1)) for a in range(al(T,i,0)+al(T,j,0)+1))
def A2f(s: Nat, B: Nat, T: Nat, i: Nat, j: Nat) -> Real:
    return sum(0 if LL(al(T,i,0),al(T,j,0),a) == 0 else LL(al(T,i,0),al(T,j,0),a)*sum(0 if LL(al(T,i,1),al(T,j,1),b) == 0 else LL(al(T,i,1),al(T,j,1),b)*sum(LL(al(T,i,2),al(T,j,2),c)*M2(s,B,a,b,c) for c in range(al(T,i,2)+al(T,j,2)+1)) for b in range(al(T,i,1)+al(T,j,1)+1)) for a in range(al(T,i,0)+al(T,j,0)+1))
def ro(B: Nat) -> Nat: ...
def rc(p: Nat) -> Nat: ...
@table(2,ro(nc()),mxn())
def A1(s: Nat, p: Nat, j: Nat) -> Real:
    return A1f(s,rc(p),ty(rc(p)),p-ro(rc(p)),j) if j < tn(ty(rc(p))) else 0
assert nv() <= ng()
assert all(ty(B) < nT() for B in range(nc()))
assert all(rc(ro(B)+i) == B and al(ty(B),i,0) <= tdeg(ty(B),0) and al(ty(B),i,1) <= tdeg(ty(B),1) and al(ty(B),i,2) <= tdeg(ty(B),2) and al(ty(B),i,0)+al(ty(B),i,1)+al(ty(B),i,2) <= tdeg(ty(B),3) for B in range(nc()) for i in range(tn(ty(B))))

def kap() -> Real: ...
def nK() -> Nat: ...
def fd(s: Nat, k: Nat, p: Nat) -> Real: ...
def fc(s: Nat, k: Nat, B: Nat, i: Nat) -> Real:
    return fd(s,k,ro(B)+i)/(rad(B)*sqrt(rad(B)))/131072
def mB(m: Nat) -> Nat: ...
def mL(m: Nat) -> Nat: ...
def mof(m: Nat) -> Nat: ...
def mxF() -> Nat: ...
def fa(l: Nat, b: Nat) -> Nat: ...
def fb(l: Nat, b: Nat) -> Nat: ...
def fld(s: Nat, k: Nat, p: Nat) -> Real: ...
@table(2,nM(),nK(),mxF())
def flg(s: Nat, m: Nat, k: Nat, b: Nat) -> Real:
    return sum(fld(s,k,mof(m)+c)*Lc(fa(mL(m),c),fa(mL(m),b))*Lc(fb(mL(m),c),fb(mL(m),b)) for c in range(mn(m)))/(rad(mB(m))*sqrt(rad(mB(m))))/131072 if b < mn(m) else 0
def fl(s: Nat, m: Nat, j: Nat, b: Nat) -> Real:
    return flg(s,m,j,b) if j < nK() else 1/(rad(mB(m))*sqrt(rad(mB(m)))) if (j-nK())//64 == m and (j-nK())%64 == b else 0
@table(nc(),6,3,10,10)
def trf(B: Nat, f: Nat, d: Nat, n: Nat, k: Nat) -> Real:
    return (rad(B)/rad(mB(ms(B,f))))**k*((cen(B,d)-cen(mB(ms(B,f)),d))/rad(mB(ms(B,f))))**(n-k)*choose(n,k)
def ns(n: Nat) -> Nat: ...
def ko(n: Nat) -> Nat: ...
def kd(p: Nat) -> Nat: ...
def key(n: Nat, r: Nat) -> Nat:
    return kd(ko(n)+r)
def qo(n: Nat) -> Nat: ...
def qd(s: Nat, p: Nat) -> Real: ...
def Qn(s: Nat, n: Nat, i: Nat, j: Nat) -> Real:
    return qd(s,qo(n)+max(i,j)*(max(i,j)+1)//2+min(i,j))
def Ef(s: Nat, B: Nat, j: Nat, p: Nat) -> Real:
    return sum(0 if vf(ty(B),p) != f else sum(fl(s,ms(B,f),j,b)*(sg(f%2)*rad(B)**2*(trf(B,f,(f//2+1)%3,fa(mL(ms(B,f)),b),va(ty(B),p))*trf(B,f,(f//2+2)%3,fb(mL(ms(B,f)),b),vb(ty(B),p)))) if tn(ty(B)) <= p and vf(ty(B),p) == f and va(ty(B),p) <= fa(mL(ms(B,f)),b) and vb(ty(B),p) <= fb(mL(ms(B,f)),b) else 0 for b in range(mn(ms(B,f)))) for f in range(6)) + ((rad(B)**3*fc(s,j,B,p) if j < nK() else 0) if p < tn(ty(B)) else 0)
def eo(B: Nat) -> Nat: ...
def ec(p: Nat) -> Nat: ...
def ewd(B: Nat) -> Nat:
    return ns(B)
@table(2,eo(nc()))
def Et(s: Nat, z: Nat) -> Real:
    B = ec(z)
    return Ef(s,B,key(B,(z-eo(B))%ns(B)),(z-eo(B))//ns(B))
@table(2,eo(nc()))
def QE(s: Nat, z: Nat) -> Real:
    B = ec(z)
    return sum(Qn(s,B,(z-eo(B))%ns(B),t)*Et(s,eo(B)+(t+ns(B)*((z-eo(B))//ns(B)))) for t in range(ns(B)))
@table(2,nc())
def tau(s: Nat, B: Nat) -> Real:
    return kap()*theta(ty(B))*tL(ty(B))/rad(B)**2+Vm(s,B)
def Pm(s: Nat, B: Nat, i: Nat, j: Nat) -> Real:
    return A1(s,ro(B)+i,j)-(A2f(s,B,ty(B),i,j)-sum(A1(s,ro(B)+i,k)*A1(s,ro(B)+j,k) for k in range(tn(ty(B)))))/tau(s,B)
assert 0 < kap()
assert all(0 < tau(s,B) for B in range(nc()) for s in range(2))
assert all(ec(eo(B)+(r+ns(B)*p)) == B for B in range(nc()) for r in range(ns(B)) for p in range(tN(ty(B))))
assert all(cnt(ty(B),f,a,c) == 1 for B in range(nc()) for f in range(6) for b in range(mn(ms(B,f))) for a in range(fa(mL(ms(B,f)),b)+1) for c in range(fb(mL(ms(B,f)),b)+1))
assert all(psd(tN(ty(B)), lambda p, q: kap()*rad(B)*Km(ty(B),p,q)+((rad(B)**3*Pm(s,B,p,q) if q < tn(ty(B)) else 0) if p < tn(ty(B)) else 0)-sum(Et(s,eo(B)+(r+ns(B)*p))*QE(s,eo(B)+(r+ns(B)*q)) for r in range(ns(B)))) for B in range(nc()) for s in range(2))

def nN() -> Nat: ...
def nlo(n: Nat) -> Nat: ...
def nhi(n: Nat) -> Nat: ...
def mem(n: Nat, B: Nat) -> Nat:
    return 1 if nlo(n) <= B and B < nhi(n) else 0
def nch(n: Nat) -> Nat: ...
def chd(n: Nat, c: Nat) -> Nat: ...
def ni(n: Nat) -> Nat: ...
def io(n: Nat) -> Nat: ...
def icd(p: Nat, k: Nat) -> Nat: ...
def ic(n: Nat, i: Nat) -> Nat:
    return icd(io(n)+i,0)
def ir(n: Nat, i: Nat) -> Nat:
    return icd(io(n)+i,1)
def dst(n: Nat, i: Nat) -> Nat:
    return icd(io(n)+i,2)
def ik(n: Nat, i: Nat) -> Nat:
    return key(chd(n,ic(n,i)),ir(n,i))
def tch(B: Nat, j: Nat) -> Nat:
    return 1 if j < nK() else sum(1 if (j-nK())//64 == ms(B,f) else 0 for f in range(6))
assert all(nlo(n) == n and nhi(n) == n+1 for n in range(nc()))
assert all(n < nc() or (
    all(chd(n,c) < n and all(sum(1 if ic(n,i) == c and ir(n,i) == r else 0 for i in range(ni(n))) == 1 for r in range(ns(chd(n,c)))) for c in range(nch(n)))
    and all(ic(n,i) < nch(n) and ir(n,i) < ns(chd(n,ic(n,i))) for i in range(ni(n)))
    and all(mem(n,B) == sum(mem(chd(n,c),B) for c in range(nch(n))) for B in range(nc()))
    and all(dst(n,i) >= ns(n) or ik(n,i) == key(n,dst(n,i)) for i in range(ni(n)))
    and all(tch(B,key(n,r)) == 0 or sum(mem(chd(n,ic(n,i)),B) if dst(n,i) == r else 0 for i in range(ni(n))) == mem(n,B) for r in range(ns(n)) for B in range(nc()))
    and all(dst(n,j) < ns(n) or (nK() <= ik(n,j) and all(tch(B,ik(n,j)) == 0 or sum(mem(chd(n,ic(n,i)),B) if ik(n,i) == ik(n,j) else 0 for i in range(ni(n))) == 1 for B in range(nc()))) for j in range(ni(n)))
    and all(psd(ni(n), lambda i, j: (Qn(s,chd(n,ic(n,i)),ir(n,i),ir(n,j)) if ic(n,j) == ic(n,i) else 0)+(real(10000000000000000) if ns(n) <= dst(n,i) and ik(n,j) == ik(n,i) else 0)-(Qn(s,n,dst(n,i),dst(n,j)) if dst(n,i) < ns(n) and dst(n,j) < ns(n) else 0)) for s in range(2))) for n in range(nN()+1))
assert nlo(nN()) == 0 and nhi(nN()) == nc() and ns(nN()) == nK() and all(key(nN(),r) == r for r in range(nK()))
assert all(psd(nK(), lambda i, j: Qn(s,nN(),i,j)+(real(1) if i == j else 0)) for s in range(2))

def bt(s: Nat, k: Nat) -> Real: ...
def thr(s: Nat) -> Real: ...
def bp(s: Nat, k: Nat) -> Real:
    a = bt(s,0)
    b = bt(s,1)
    c = bt(s,2)
    return (lam(s) if k == 1 else 0)+kap()*(-1.8*b-a**2 if k == 0 else 1.8*(a-2*c)-2*a*b if k == 1 else 3.6*b-b**2-2*a*c+a**2 if k == 2 else 5.4*c-2*b*c+2*a*b if k == 3 else b**2+2*a*c-c**2 if k == 4 else 2*b*c if k == 5 else c**2)
def nE() -> Nat: ...
def eb(d: Nat, i: Nat) -> Nat: ...
def ex(d: Nat, i: Nat) -> Real:
    return org(d)+un*(real(eb(d,i))-4000000)
@table(3,nE()+1,nv())
def eu(d: Nat, i: Nat, g: Nat) -> Real:
    return exp(-min(200,ga(g)*max(0,max(0 if i == 0 else ex(d,i)-cX(gC(g),d),0 if i == nE() else cX(gC(g),d)-ex(d,i+1)))**2))
@table(3,nE()+1,nv())
def el(d: Nat, i: Nat, g: Nat) -> Real:
    return 0 if i == 0 or i == nE() else exp(-ga(g)*max(cX(gC(g),d)-ex(d,i),ex(d,i+1)-cX(gC(g),d))**2)
def ins(d: Nat, i: Nat) -> Nat:
    return 1 if i != 0 and i != nE() and 4000000 <= eb(d,i) and eb(d,i+1) <= 4000000+bhi(nc(),d) else 0
assert all((ins(0,i) == 1 and ins(1,j) == 1 and ins(2,k) == 1) or mu(s) <= thr(s)+v0(s,lev(s,nc()))+sum(0 if vc(s,lev(s,nc()),g) == 0 else min(vc(s,lev(s,nc()),g)*(el(0,i,g)*el(1,j,g)*el(2,k,g)),vc(s,lev(s,nc()),g)*(eu(0,i,g)*eu(1,j,g)*eu(2,k,g))) for g in range(nv())) for i in range(nE()+1) for j in range(nE()+1) for k in range(nE()+1) for s in range(2))
assert all(thr(s) <= sum(min(bp(s,k)*sg(e)**k*(i/4000)**k,bp(s,k)*sg(e)**k*((i+1)/4000)**k) for k in range(7)) for s in range(2) for e in range(2) for i in range(4000))

def nA() -> Nat: ...
def nL() -> Nat: ...
def nq() -> Nat: ...
def wd(l: Nat) -> Real: ...
def qq(s: Nat, a: Nat) -> Real: ...
def qv(s: Nat, a: Nat) -> Real: ...
def qA(s: Nat, a: Nat) -> Nat: ...
def eps(A: Nat) -> Real: ...
def rb(s: Nat, l: Nat, A: Nat) -> Real: ...
def rm(A: Nat) -> Nat: ...
def rg(A: Nat, i: Nat) -> Real: ...
def RP(s: Nat, l: Nat, A: Nat, r: Real, R: Real, k: Nat) -> Real:
    return (qm_below_poles(eps(A),-nZ(A),5,r,R,k) if A < 9 else 0)+sum(qm_below_soft(qq(s,a),1/sqrt(wd(l)+qv(s,a)),5,r,R,k) if qA(s,a) == A else 0 for a in range(nq()))+sum(qm_below_gaussian(-vc(s,l,g),ga(g),5,r,R,k) if gC(g) == A else 0 for g in range(nv()))
def soft(m: Real, x: Real) -> Real:
    return 2*m/sqrt(pi)*boys(0,m**2*x)
def dsq(A: Nat, C: Nat) -> Real:
    return sum((cX(A,d)-cX(C,d))**2 for d in range(3))
def Jq(s: Nat) -> Real:
    return sum(qq(s,a)*soft(1/sqrt(qv(s,a)+qv(s,b)),dsq(qA(s,a),qA(s,b)))*qq(s,b) for a in range(nq()) for b in range(nq()))
assert 9 <= nA() and all(gC(g) < nA() for g in range(nv())) and all(0 < eps(A) for A in range(9)) and kap()+sum(eps(A) for A in range(9))*4 <= 1/2
assert all(0 < qv(s,a) and qA(s,a) < nA() for s in range(2) for a in range(nq()))
assert all(lev(s,B) < nL() for s in range(2) for B in range(nc()+1))
assert all(0 < wd(l) and v0(s,l) <= sum(rb(s,l,A) for A in range(nA()))-1/sqrt(2*pi*wd(l)) for s in range(2) for l in range(nL()))
assert all(0 < rm(A) and rg(A,0) == 0 and rg(A,rm(A)) == 0 for A in range(nA()))
assert all(rb(s,l,A) <= RP(s,l,A,rg(A,i),rg(A,i+1),0)+sum(min(0,RP(s,l,A,rg(A,i),rg(A,i+1),k+1)) for k in range(5)) for l in range(nL()) for s in range(2) for A in range(nA()) for i in range(rm(A)))

def nP() -> Nat: ...
def nF() -> Nat: ...
def nO() -> Nat: ...
def zone(s: Nat, B: Nat) -> Nat: ...
def pg(s: Nat, A: Nat, p: Nat) -> Nat: ...
def pC(s: Nat, A: Nat, k: Nat, p: Nat) -> Real: ...
def zw(s: Nat, A: Nat) -> Real: ...
def zR(s: Nat, A: Nat) -> Real: ...
def oc(s: Nat, A: Nat, j: Nat) -> Real: ...
def ob(s: Nat, A: Nat, j: Nat) -> Real: ...
def zmu(s: Nat, A: Nat) -> Real:
    return 1/sqrt(zw(s,A)+zw(s,A))
def om(s: Nat, A: Nat, r: Real) -> Real:
    return sum(oc(s,A,j)*exp(-ob(s,A,j)*r**2) for j in range(nO()))
def og(s: Nat, A: Nat, i: Nat) -> Real:
    return 2*zR(s,A)*(i/4000)**2
def fsq(s: Nat, k: Nat, B: Nat) -> Real:
    return sum(fc(s,k,B,i)**2 for i in range(tn(ty(B))))
@table(2,nK())
def gam(s: Nat, k: Nat) -> Real:
    return sum(rad(B)**3*fsq(s,k,B) for B in range(nc()))
def LP(I: Nat, g: Nat, n: Nat) -> Real:
    return sum(Lc(n,k)*mo(k+m)*pc(I,g,m) for k in range(n+1) for m in range(13))
@table(2,4,nP())
def pa(s: Nat, A: Nat, p: Nat) -> Real:
    return sum(rad(B)**3*sum(fc(s,A,B,i)*prod(LP(iv(B,d),pg(s,A,p),al(ty(B),i,d)) for d in range(3)) for i in range(tn(ty(B)))) if zone(s,B) == A else 0 for B in range(nc()))/sqrt(gam(s,A))
@table(2,4,nP())
def pe(s: Nat, A: Nat, p: Nat) -> Real:
    return sum(rad(B)**3*sqrt(fsq(s,A,B)*(Ge(B,pg(s,A,p))**2*8)) if zone(s,B) == A else 0 for B in range(nc()))/sqrt(gam(s,A))
def pW(s: Nat, A: Nat, k: Nat, p: Nat) -> Real:
    return pC(s,A,k,p) if k < nF() else sum(sum(pC(s,A,l,q)*pa(s,A,q) for q in range(nP()))*pC(s,A,l,p) for l in range(nF()))
def wa(s: Nat, A: Nat, k: Nat) -> Real:
    return sum(pW(s,A,k,p)*pa(s,A,p) for p in range(nP()))
def wo(s: Nat, A: Nat, k: Nat) -> Real:
    return sum(abs(pW(s,A,k,p))*pe(s,A,p) for p in range(nP()))
def ps(s: Nat, A: Nat, p: Nat, q: Nat) -> Real:
    return ga(pg(s,A,p))+ga(pg(s,A,q))
@table(2,4,nP(),nP())
def pK(s: Nat, A: Nat, p: Nat, q: Nat) -> Real:
    return exp(-(ga(pg(s,A,p))*ga(pg(s,A,q))/ps(s,A,p,q))*dsq(gC(pg(s,A,p)),gC(pg(s,A,q))))
@table(2,4,nP(),nP(),3)
def pP(s: Nat, A: Nat, p: Nat, q: Nat, d: Nat) -> Real:
    return (ga(pg(s,A,p))*cX(gC(pg(s,A,p)),d)+ga(pg(s,A,q))*cX(gC(pg(s,A,q)),d))/ps(s,A,p,q)
def wn(s: Nat, A: Nat, k: Nat) -> Real:
    return sqrt(sum(pW(s,A,k,p)*(sqrt(pi/ps(s,A,p,q))**3*pK(s,A,p,q))*pW(s,A,k,q) for p in range(nP()) for q in range(nP()))-wa(s,A,k)**2+2*(abs(wa(s,A,k))*wo(s,A,k)))
@table(2,4,nP(),nP())
def pM(s: Nat, A: Nat, p: Nat, q: Nat) -> Real:
    return sum(pC(s,A,k,p)*pC(s,A,k,q) for k in range(nF()))
def g2(p: Real, q: Real, b: Real, x: Real) -> Real:
    c = q*b/(q+b)
    return sqrt(pi/(q+b))**3*(sqrt(pi/(p+c))**3*exp(-(p*c/(p+c))*x))
@table(2,4)
def pI(s: Nat, A: Nat) -> Real:
    return sum(pM(s,A,p,q)*pM(s,A,u,v)*pK(s,A,p,u)*pK(s,A,q,v)*sum(oc(s,A,j)*g2(ps(s,A,p,u),ps(s,A,q,v),ob(s,A,j),sum((pP(s,A,q,v,d)-pP(s,A,p,u,d))**2 for d in range(3))) for j in range(nO())) for p in range(nP()) for q in range(nP()) for u in range(nP()) for v in range(nP()))
def pcc(s: Nat, A: Nat) -> Real:
    return 2*wa(s,A,nF())-pI(s,A)
def gain(s: Nat, A: Nat) -> Real:
    return pcc(s,A)-2*(2*wo(s,A,nF())+sum(wo(s,A,k)*wn(s,A,k) for k in range(nF())))-2*(wn(s,A,nF())+sum(wn(s,A,k)**2 for k in range(nF()))/2)**2/(gam(s,A)-pcc(s,A))
assert all(0 < zw(s,A) and 0 < zR(s,A) and 0 < pI(s,A) and 0 <= pcc(s,A) and pcc(s,A) < gam(s,A) and 0 <= om(s,A,0)
    and all(pg(s,A,p) < ng() for p in range(nP()))
    and all(oc(s,A,j)*ob(s,A,j) <= 0 for j in range(nO()))
    and all(0 < ga(pg(s,A,p))+ob(s,A,j) for p in range(nP()) for j in range(nO()))
    and all(1 <= om(s,A,og(s,A,i))*(1/og(s,A,i+1)-soft(zmu(s,A),og(s,A,i+1)**2)) for i in range(4000))
    and all(zone(s,B) != A or (B < nc() and zw(s,A) <= wd(lev(s,B)) and sum((abs(cen(B,d)-nX(A,d))+rad(B))**2 for d in range(3)) <= zR(s,A)**2) for B in range(nc()+1))
    for s in range(2) for A in range(4))

def Elow(s: Nat) -> Real:
    return 23*mu(s)-Jq(s)/2+Enn+sum(show(gain(s,A)) for A in range(4))-2*sum(gam(s,k) for k in range(nK()))
assert 4 <= nK()

def hM() -> Nat: ...
def hA(p: Nat) -> Real: ...
def hX(p: Nat, k: Nat) -> Real: ...
def hC(s: Nat, i: Nat, p: Nat) -> Real: ...
@table(hM(),hM())
def hS(p: Nat, q: Nat) -> Real:
    return prod(qm_overlap(hA(p),hX(p,k),0,hA(q),hX(q,k),0) for k in range(3))
@table(hM(),hM())
def hK(p: Nat, q: Nat) -> Real:
    return prod(qm_product(hA(p),hX(p,k),0,hA(q),hX(q,k),0,0) for k in range(3))/(hA(p)+hA(q))
@table(hM(),hM(),3)
def hP(p: Nat, q: Nat, k: Nat) -> Real:
    return (hA(p)*hX(p,k)+hA(q)*hX(q,k))/(hA(p)+hA(q))
def hH(p: Nat, q: Nat) -> Real:
    return sum(prod(qm_slopes(hA(p),hX(p,j),0,hA(q),hX(q,j),0) if j == k else qm_overlap(hA(p),hX(p,j),0,hA(q),hX(q,j),0) for j in range(3))/2 for k in range(3)) - sum(nZ(a)*(2*pi*hK(p,q)*boys(0,(hA(p)+hA(q))*sum((hP(p,q,k)-nX(a,k))**2 for k in range(3)))) for a in range(9))
def boys0(x: Real) -> Real:
    return boys(0,x) if x < 0.00001 else sqrt(pi)/2*erf(sqrt(x))/sqrt(x)
def hG(p: Nat, q: Nat, r: Nat, s: Nat) -> Real:
    a = hA(p)+hA(q)
    b = hA(r)+hA(s)
    return 2*pi**2*sqrt(pi/(a+b))*hK(p,q)*hK(r,s)*boys0(a*b/(a+b)*sum((hP(p,q,k)-hP(r,s,k))**2 for k in range(3)))
@table(2,12,12)
def hW(s: Nat, i: Nat, j: Nat) -> Real:
    return sum(hC(s,j,p)*sum(hS(p,q)*hC(s,i,q) for q in range(hM())) for p in range(hM())) - sum(hW(s,k,j)*hW(s,k,i)/hW(s,k,k) for k in range(i))
@table(2,12,hM())
def hU(s: Nat, i: Nat, p: Nat) -> Real:
    return (hC(s,i,p)-sum(hW(s,k,i)/sqrt(hW(s,k,k))*hU(s,k,p) for k in range(i)))/sqrt(hW(s,i,i))
@table(2,hM(),hM())
def hD(s: Nat, p: Nat, q: Nat) -> Real:
    return sum(hU(s,i,p)*hU(s,i,q) for i in range(12-s))
def hT(p: Nat, q: Nat, r: Nat, s: Nat) -> Real:
    return (hD(0,p,q)+hD(1,p,q))*(hD(0,r,s)+hD(1,r,s))-hD(0,p,s)*hD(0,q,r)-hD(1,p,s)*hD(1,q,r)
def hw(p: Nat, q: Nat) -> Real:
    return 1/2 if p == q else 1
Eup = show(Enn + sum((hD(0,p,q)+hD(1,p,q))*hH(p,q) for p in range(hM()) for q in range(hM())) + sum(hw(p,q)*sum(hw(r,s)*(2*(hT(p,q,r,s)+hT(p,q,s,r))*hG(p,q,r,s)) for r in range(hM()) for s in range(r+1)) for p in range(hM()) for q in range(p+1))/2)
assert all(0 < hA(p) for p in range(hM()))
assert all(0 < hW(s,i,i) for s in range(2) for i in range(12))

assert 0 < lam(0) and lam(1) < 0
assert -8.92922 <= show((Elow(0)-Eup-0.0000001)/lam(0))
assert show((Elow(1)-Eup-0.0000001)/lam(1)) < 14.27141
```

The certificate's arrays, by value or by size: vc: 2 × 27 × 956; rb: 2 × 27 × 49; v0: 2 × 27; nv = 956; nA = 49; nL = 27; nq = 46; wd: 27; qq: 2 × 46; qv: 2 × 46; qA: 2 × 46; eps = [4e-05, 3e-05, 1.5e-05, 1.5e-05, 4e-06, 4e-06, 4e-06, 4e-06, 4e-06]; kap = 0.499519988; rm: 49; rg: 49 × 300; lam = [2.2472236089156414, -2.988576860291538]; nP = 27; nF = 10; nO = 8; lev: 2 × 2809; pg: 2 × 4 × 27; pC: 2 × 4 × 10 × 27; zw: 2 × 4; zR: 2 × 4; oc: 2 × 4 × 8; ob: 2 × 4 × 8; zone: 2 × 2809; ga: 1172; gC: 1172; ng = 1172; cXd: 265 × 3; nCX = 265; node: 13; IM: 13 × 13; hM = 107; hA: 107; hX: 107 × 3; hC: 2 × 12 × 107; thr = [-1.0432505564858543, -1.5693761451508956]; bt: 2 × 3; eb: 3 × 59; nE = 57; Ps: 9 × 167 × 379; nT = 9; tn = [11, 26, 38, 54, 69, 86, 103, 145, 167]; tn2 = [23, 47, 63, 87, 108, 131, 156, 210, 241]; tN = [47, 92, 116, 156, 189, 230, 269, 341, 379]; tL = [8, 14, 18, 22, 26, 26, 22, 30, 30]; mxN = 379; mxn = 167; al: 9 × 379 × 3; tok: 9 × 3 × 379; vf: 9 × 379; va: 9 × 379; vb: 9 × 379; theta = [0.92, 0.92, 0.92, 0.92, 0.92, 0.92, 0.92, 0.92, 0.92]; tdeg: 9 × 4; nc = 2808; clo: 2808 × 3; csz: 2808; nM = 6316; ms: 2808 × 6; mn: 6316; md: 6316; mpos: 6316; nI = 728; iB: 728; iD: 728; iv: 2808 × 3; mu = [-1.4095499664695132, -1.971237615042864]; act: 2 × 2808 × 956; ty: 2808; ro: 2809; rc: 127049; nK = 13; fd: 2 × 13 × 127049; fld: 2 × 13 × 92778; mB: 6316; mL: 6316; mof: 6317; ….

The calls to `show` printed:

```text
[-96.95959784778604292381743 +/- 4.07e-24]
[1.042737090809923416458783 +/- 2.68e-25]
[0.6071488069431687863849375 +/- 1.31e-26]
[0.1072625045412542652086732 +/- 3.83e-26]
[0.1599420549835059668970338 +/- 2.71e-26]
[-8.929215490276513666663157 +/- 3.86e-25]
[0.8447523399975797088611511 +/- 3.21e-26]
[0.5912671839524135947794489 +/- 2.80e-26]
[0.3941171795102906881248305 +/- 3.30e-26]
[0.3677608442182028851236658 +/- 4.20e-26]
[14.27140861906171484214875 +/- 7.96e-25]
```

## Proof

Comments that start with `-->` or `/->` are Lean's own output: what is new in the first goal and its hypotheses before the next tactic, apart from very long entries. In them, … is a subterm that hasn't changed since that goal or hypothesis was last shown.

```lean
-- Left out here: 1263 repetitive declarations (Config, unit, unitOf, …, nuc_eq).
section
noncomputable section
namespace W
open QM Numerics Finset Real
lemma enn_eq : nuclearRepulsion nuclei = Enn := by rw [nuc_eq, nuclearRepulsion_nucleiOf]; /-> ⊢ ∑ a ∈ range 9, ∑ b ∈ range a, nZ a * nZ b / √(∑ k ∈ range 3, (nX a k - nX b k) ^ 2) = Enn -/ rfl
lemma nuc_sum (y : Space) : (nuclei.map fun n => n.1 / ‖y - n.2‖).sum = ∑ a ∈ range 9, nZ a / ‖y - pt (nX a)‖ := by
  rw [nuc_eq, sum_nucleiOf]; /-> ⊢ ∑ a ∈ range 9, (nZ a, !₂[nX a 0, nX a 1, nX a 2]).1 / ‖y - (nZ a, !₂[nX a 0, nX a 1, nX a 2]).2‖ = … -/ rfl
lemma nsq (x y : Space) : ‖x - y‖ ^ 2 = ∑ k, (x k - y k) ^ 2 := by simp [EuclideanSpace.norm_sq_eq]
lemma scg {n : ℕ} {f g : ℕ → ℝ} (h : ∀ i < n, f i = g i) : ∑ i ∈ range n, f i = ∑ i ∈ range n, g i :=
  sum_congr rfl fun i hi => h i (mem_range.1 hi)
lemma sle {n : ℕ} {f g : ℕ → ℝ} (h : ∀ i < n, f i ≤ g i) : ∑ i ∈ range n, f i ≤ ∑ i ∈ range n, g i :=
  sum_le_sum fun i hi => h i (mem_range.1 hi)
lemma sum_lt {n N : ℕ} (h : n ≤ N) (f : ℕ → ℝ) : ∑ i ∈ range N, (if i < n then f i else 0) = ∑ i ∈ range n, f i := by
  rw [← sum_filter]; congr 1; ext; simp; omega
lemma cnt1 {N : ℕ} {P : ℕ → Prop} [DecidablePred P] (h : ∑ p ∈ range N, (if P p then 1 else 0) = (1:ℕ))
    {f : ℕ → ℝ} {c : ℝ} (hf : ∀ p, P p → f p = c) : c = ∑ p ∈ range N, if P p then f p else 0 := by
  rw [← sum_filter, sum_congr rfl fun p hp => hf p (mem_filter.1 hp).2, sum_const, card_filter, h, one_smul]
lemma quad_cg {n : ℕ} {A B : ℕ → ℕ → ℝ} {x y : ℕ → ℝ} (h : ∀ i < n, ∀ j < n, A i j = B i j) (hx : ∀ i < n, x i = y i) :
    quad n A x = quad n B y := scg fun i hi => scg fun j hj => by rw [h i hi j hj, hx i hi, hx j hj]
end W
end
end

-- Module Ref
def Ref.Facts : Prop :=
  (∀ «n» : ℕ, «n» < (10 : ℕ) → (∀ «m» : ℕ, «m» < (10 : ℕ) → (((((Nat.cast «m» : ℝ)) + (1 : ℝ)) * (Numerics.«Pc» «n» («m» + (1 : ℕ)))) = (∑ «k» ∈ Finset.range «n», ((Numerics.«dP» «n» «k») * (Numerics.«Pc» «k» «m»)))))) ∧
  True
section
noncomputable section
namespace W
open QM Numerics Finset Real
def L (n : ℕ) (t : ℝ) : ℝ := ∑ k ∈ range (n+1), Lc n k * t ^ k
@[fun_prop] lemma L_cd (n) : ContDiff ℝ (⊤:ℕ∞) (L n) := by unfold L; /-> ⊢ ContDiff ℝ ↑⊤ fun t => ∑ k ∈ range (n + 1), Lc n k * t ^ k -/ fun_prop
@[fun_prop] lemma L_df (n) : Differentiable ℝ (L n) := by unfold L; /-> ⊢ Differentiable ℝ fun t => ∑ k ∈ range (n + 1), Lc n k * t ^ k -/ fun_prop
@[fun_prop] lemma L_ct (n) : Continuous (L n) := (L_cd n).continuous
lemma P_eq (n N : ℕ) (h : n < N) (t : ℝ) : Box.P n t = ∑ k ∈ range N, Pc n k * t ^ k := by
  induction n using Nat.strong_induction_on generalizing N with | _ n ih =>
  --> ih : ∀ m < n, ∀ (N : ℕ), m < N → Box.P m t = ∑ k ∈ range N, Pc m k * t ^ k
  cases n with
  --> ih : ∀ m < 0, ∀ (N : ℕ), m < N → Box.P m t = ∑ k ∈ range N, Pc m k * t ^ k;  h : 0 < N
  --> ⊢ Box.P 0 t = ∑ k ∈ range N, Pc 0 k * t ^ k
  | zero => unfold Pc; /-> ⊢ Box.P 0 t = ∑ x ∈ range N, (if 0 = 0 then if x = 0 then 1 else 0 else (((2 * ↑(0 - 1) + 1) * if x = 0 then 0 else Pc (0 - 1) (x - 1)) - ↑(0 - 1) * Pc (0 - 2) x) / (↑(0 - 1) + 1)) * t ^ x -/ simp [Box.P, h]
  | succ n =>
    --> ih : ∀ m < n + 1, ∀ (N : ℕ), m < N → Box.P m t = ∑ k ∈ range N, Pc m k * t ^ k;  h : n + 1 < N
    --> ⊢ Box.P (n + 1) t = ∑ k ∈ range N, Pc (n + 1) k * t ^ k
    obtain ⟨N, rfl⟩ : ∃ M, N = M+1 := ⟨N-1, by omega⟩
    --> ⊢ Box.P (n + 1) t = ∑ k ∈ range (N + 1), Pc (n + 1) k * t ^ k
    have e (k) : Pc (n+1) k = ((2*n+1)*(if k = 0 then 0 else Pc n (k-1)) - n * Pc (n-1) k)/(n+1) := by
      rw [Pc]; /-> ⊢ (if n + 1 = 0 then if k = 0 then 1 else 0 else (((2 * ↑(n + 1 - 1) + 1) * if k = 0 then 0 else Pc (n + 1 - 1) (k - 1)) - ↑(n + 1 - 1) * Pc (n + 1 - 2) k) / (↑(n + 1 - 1) + 1)) = … -/ simp
    rw [Box.P, ih n (by omega) N (by omega), ih (n-1) (by omega) (N+1) (by omega)]
    --> ⊢ ((2 * ↑n + 1) * t * ∑ k ∈ range N, Pc n k * t ^ k - ↑n * ∑ k ∈ range (N + 1), Pc (n - 1) k * t ^ k) / (↑n + 1) = …
    simp only [e, div_mul_eq_mul_div, ← sum_div, sub_mul, sum_sub_distrib, mul_sum]
    --> ⊢ (∑ i ∈ range N, (2 * ↑n + 1) * t * (Pc n i * t ^ i) - ∑ i ∈ range (N + 1), ↑n * (Pc (n - 1) i * t ^ i)) / (↑n + 1) = (∑ x ∈ range (N + 1), ((2 * ↑n + 1) * if x = 0 then 0 else Pc n (x - 1)) * t ^ x - ∑ x ∈ range (N + 1), ↑n * Pc (n - 1) x * t ^ x) / (↑n + 1)
    congr 2
    --> ⊢ ∑ i ∈ range N, (2 * ↑n + 1) * t * (Pc n i * t ^ i) = ∑ x ∈ range (N + 1), ((2 * ↑n + 1) * if x = 0 then 0 else Pc n (x - 1)) * t ^ x
    · rw [sum_range_succ']; simp; /-> ⊢ ∑ i ∈ range N, (2 * ↑n + 1) * t * (Pc n i * t ^ i) = ∑ x ∈ range N, (2 * ↑n + 1) * Pc n x * t ^ (x + 1) -/ exact scg fun _ _ => by ring
    --> ⊢ ∑ i ∈ range (N + 1), ↑n * (Pc (n - 1) i * t ^ i) = ∑ x ∈ range (N + 1), ↑n * Pc (n - 1) x * t ^ x
    · exact scg fun _ _ => by ring
lemma L_P (n t) : L n t = nr n * Box.P n t := by simp [L, P_eq n (n+1), Lc, mul_sum, mul_assoc]
lemma L_leg (n t) : legendreMode (-1) 1 n t = L n t := by rw [L_P]; /-> ⊢ legendreMode (-1) 1 n t = nr n * Box.P n t -/ norm_num [legendreMode, nr]
lemma L_der (h : Ref.Facts) {n} (hn : n < 10) (t) : HasDerivAt (L n) (∑ k ∈ range n, nr n / nr k * dP n k * L k t) t := by
  rw [show L n = fun t => nr n * ∑ k ∈ range 11, Pc n k * t ^ k from funext fun t => by rw [L_P, P_eq n 11 (by omega)]]
  --> ⊢ HasDerivAt (fun t => nr n * ∑ k ∈ range 11, Pc n k * t ^ k) (∑ k ∈ range n, nr n / nr k * dP n k * L k t) t
  refine ((HasDerivAt.fun_sum fun k _ => (hasDerivAt_pow k t).const_mul (Pc n k)).const_mul (nr n)).congr_deriv ?_
  --> ⊢ nr n * ∑ i ∈ range 11, Pc n i * (↑i * t ^ (i - 1)) = ∑ k ∈ range n, nr n / nr k * dP n k * L k t
  trans nr n * ∑ m ∈ range 10, (∑ k ∈ range n, dP n k * Pc k m) * t ^ m
  --> ⊢ … = nr n * ∑ m ∈ range 10, (∑ k ∈ range n, dP n k * Pc k m) * t ^ m
  · rw [sum_range_succ']; congr 1; simp; /-> ⊢ ∑ x ∈ range 10, Pc n (x + 1) * ((↑x + 1) * t ^ x) = ∑ m ∈ range 10, (∑ k ∈ range n, dP n k * Pc k m) * t ^ m -/ exact scg fun m hm => by rw [← h.1 n hn m hm]; /-> m : ℕ;  hm : m < 10  ⊢ Pc n (m + 1) * ((↑m + 1) * t ^ m) = (↑m + 1) * Pc n (m + 1) * t ^ m -/ ring
  --> ⊢ nr n * ∑ m ∈ range 10, (∑ k ∈ range n, dP n k * Pc k m) * t ^ m = ∑ k ∈ range n, nr n / nr k * dP n k * L k t
  simp only [sum_mul]; rw [sum_comm, mul_sum]
  --> ⊢ ∑ i ∈ range n, nr n * ∑ x ∈ range 10, dP n i * Pc i x * t ^ x = ∑ k ∈ range n, nr n / nr k * dP n k * L k t
  refine scg fun k hk => ?_
  --> k : ℕ;  hk : k < n  ⊢ nr n * ∑ x ∈ range 10, dP n k * Pc k x * t ^ x = nr n / nr k * dP n k * L k t
  have : 0 < nr k := by unfold nr; /-> ⊢ 0 < √(2 * ↑k + 1) / √2 -/ positivity
  rw [L_P, P_eq k 10 (by omega)]; simp only [mul_assoc, ← mul_sum]; /-> ⊢ nr n * (dP n k * ∑ i ∈ range 10, Pc k i * t ^ i) = nr n / nr k * (dP n k * (nr k * ∑ k_1 ∈ range 10, Pc k k_1 * t ^ k_1)) -/ field_simp
lemma LL_eq (n m t) : L n t * L m t = ∑ a ∈ range (n+m+1), LL n m a * t ^ a := by
  simp only [L, LL]; rw [sum_mul_sum]; simp only [sum_mul]
  --> ⊢ ∑ i ∈ range (n + 1), ∑ j ∈ range (m + 1), Lc n i * t ^ i * (Lc m j * t ^ j) = ∑ x ∈ range (n + m + 1), ∑ x_1 ∈ range (n + 1), ∑ i ∈ range (m + 1), (if x_1 + i = x then Lc n x_1 * Lc m i else 0) * t ^ x
  conv_rhs => rw [sum_comm]
  --> ⊢ … = ∑ y ∈ range (n + 1), ∑ x ∈ range (n + m + 1), ∑ i ∈ range (m + 1), (if y + i = x then Lc n y * Lc m i else 0) * t ^ x
  refine scg fun k hk => ?_
  --> k : ℕ;  hk : k < n + 1
  --> ⊢ ∑ j ∈ range (m + 1), Lc n k * t ^ k * (Lc m j * t ^ j) = ∑ x ∈ range (n + m + 1), ∑ i ∈ range (m + 1), (if k + i = x then Lc n k * Lc m i else 0) * t ^ x
  rw [sum_comm]; refine scg fun l hl => ?_
  --> l : ℕ;  hl : l < m + 1
  --> ⊢ Lc n k * t ^ k * (Lc m l * t ^ l) = ∑ x ∈ range (n + m + 1), (if k + l = x then Lc n k * Lc m l else 0) * t ^ x
  simp [show k+l ≤ n+m by omega]; /-> ⊢ Lc n k * t ^ k * (Lc m l * t ^ l) = Lc n k * Lc m l * t ^ (k + l) -/ ring
lemma cub_cpt (a b : Fin 3 → ℝ) : ∃ K, IsCompact K ∧ cuboid a b ⊆ K :=
  ⟨WithLp.toLp 2 '' Set.Icc a b, isCompact_Icc.image (by fun_prop), fun x hx => ⟨x.ofLp, ⟨fun k => (hx k).1, fun k => (hx k).2.le⟩, rfl⟩⟩
variable {f g U : Space → ℝ}
lemma cint {a b} (h : Continuous f) : IntegrableOn f (cuboid a b) := by
  obtain ⟨K, k, s⟩ := cub_cpt a b
  --> K : Set Space;  k : IsCompact K;  s : cuboid a b ⊆ K
  exact (h.continuousOn.integrableOn_compact k).mono_set s
def cube := cuboid (fun _ => -1) (fun _ => 1)
def J (f : Space → ℝ) := ∫ x in cube, f x
lemma J_add (hf : Continuous f) (hg : Continuous g) : J (fun x => f x + g x) = J f + J g := integral_add (cint hf) (cint hg)
lemma J_sub (hf : Continuous f) (hg : Continuous g) : J (fun x => f x - g x) = J f - J g := integral_sub (cint hf) (cint hg)
lemma J_mul (c : ℝ) : J (fun x => c * f x) = c * J f := integral_const_mul _ _
lemma J_sum {ι} (s : Finset ι) {f : ι → Space → ℝ} (h : ∀ i, Continuous (f i)) : J (fun x => ∑ i ∈ s, f i x) = ∑ i ∈ s, J (f i) :=
  integral_finsetSum _ fun i _ => cint (h i)
lemma J_cg (h : ∀ x, f x = g x) : J f = J g := congrArg J (funext h)
lemma J_le (hf : Continuous f) (hg : Continuous g) (h : ∀ x : Space, (∀ k, |x k| ≤ 1) → f x ≤ g x) : J f ≤ J g :=
  setIntegral_mono_on (cint hf) (cint hg) measurableSet_cuboid fun x hx => h x fun k => abs_le.2 ⟨(hx k).1, (hx k).2.le⟩
lemma J_sq (f : Space → ℝ) : 0 ≤ J fun x => f x ^ 2 := integral_nonneg fun _ => sq_nonneg _
macro "jlin" l:(Lean.Parser.Tactic.location)? : tactic => `(tactic| simp (disch := (intros; fun_prop)) only [J_add, J_sub, J_mul, J_sum] $[$l]?)
def Mo (f : Space → ℝ) (a b c : ℕ) := J fun x => f x * (x 0 ^ a * x 1 ^ b * x 2 ^ c)
lemma mo_eq (k : ℕ) : ∫ t in Set.Ico (-1:ℝ) 1, t ^ k = mo k := by
  rw [integral_Ico_eq_integral_Ioc, ← intervalIntegral.integral_of_le (by norm_num), integral_pow, neg_one_pow_eq_pow_mod_two, mo]
  --> ⊢ (1 ^ (k + 1) - (-1) ^ ((k + 1) % 2)) / (↑k + 1) = if k % 2 = 0 then 2 / (↑k + 1) else 0
  split_ifs
  --> h✝ : k % 2 = 0  ⊢ (1 ^ (k + 1) - (-1) ^ ((k + 1) % 2)) / (↑k + 1) = 2 / (↑k + 1)
  · rw [show (k+1)%2 = 1 by omega]; /-> ⊢ (1 ^ (k + 1) - (-1) ^ 1) / (↑k + 1) = 2 / (↑k + 1) -/ norm_num
  --> h✝ : ¬k % 2 = 0  ⊢ (1 ^ (k + 1) - (-1) ^ ((k + 1) % 2)) / (↑k + 1) = 0
  · rw [show (k+1)%2 = 0 by omega]; /-> ⊢ (1 ^ (k + 1) - (-1) ^ 0) / (↑k + 1) = 0 -/ norm_num
lemma J_mono (a b c : ℕ) : J (fun x => x 0 ^ a * x 1 ^ b * x 2 ^ c) = mo a * mo b * mo c := by
  simpa [Fin.prod_univ_three, mo_eq, J, cube] using integral_cuboid_prod (a := fun _ => -1) (b := fun _ => 1) fun k t => t ^ (![a,b,c] k)
lemma J_exp (hf : Continuous f) (A B C : ℕ) (p q r : ℕ → ℝ) :
    J (fun x => f x * ((∑ a ∈ range A, p a * x 0 ^ a) * (∑ a ∈ range B, q a * x 1 ^ a) * ∑ a ∈ range C, r a * x 2 ^ a)) =
    ∑ a ∈ range A, p a * ∑ b ∈ range B, q b * ∑ c ∈ range C, r c * Mo f a b c := by
  trans J fun x => ∑ a ∈ range A, p a * ∑ b ∈ range B, q b * ∑ c ∈ range C, r c * (f x * (x 0 ^ a * x 1 ^ b * x 2 ^ c))
  --> ⊢ … = J fun x => ∑ a ∈ range A, p a * ∑ b ∈ range B, q b * ∑ c ∈ range C, r c * (f x * (x.ofLp 0 ^ a * x.ofLp 1 ^ b * x.ofLp 2 ^ c))
  · refine J_cg fun x => ?_
    --> x : Space
    --> ⊢ f x * (((∑ a ∈ range A, p a * x.ofLp 0 ^ a) * ∑ a ∈ range B, q a * x.ofLp 1 ^ a) * ∑ a ∈ range C, r a * x.ofLp 2 ^ a) = ∑ a ∈ range A, p a * ∑ b ∈ range B, q b * ∑ c ∈ range C, r c * (f x * (x.ofLp 0 ^ a * x.ofLp 1 ^ b * x.ofLp 2 ^ c))
    rw [mul_assoc, sum_mul_sum, sum_mul]; simp only [mul_sum]
    --> ⊢ ∑ x_1 ∈ range A, ∑ x_2 ∈ range B, ∑ i ∈ range C, f x * (p x_1 * x.ofLp 0 ^ x_1 * (q x_2 * x.ofLp 1 ^ x_2 * (r i * x.ofLp 2 ^ i))) = ∑ x_1 ∈ range A, ∑ x_2 ∈ range B, ∑ i ∈ range C, p x_1 * (q x_2 * (r i * (f x * (x.ofLp 0 ^ x_1 * x.ofLp 1 ^ x_2 * x.ofLp 2 ^ i))))
    exact scg fun _ _ => scg fun _ _ => scg fun _ _ => by ring
  --> ⊢ (J fun x => ∑ a ∈ range A, p a * ∑ b ∈ range B, q b * ∑ c ∈ range C, r c * (f x * (x.ofLp 0 ^ a * x.ofLp 1 ^ b * x.ofLp 2 ^ c))) = …
  · jlin; /-> ⊢ (∑ x ∈ range A, p x * ∑ x_1 ∈ range B, q x_1 * ∑ x_2 ∈ range C, r x_2 * J fun x_3 => f x_3 * (x_3.ofLp 0 ^ x * x_3.ofLp 1 ^ x_1 * x_3.ofLp 2 ^ x_2)) = … -/ rfl
def bs (m : Fin 3 → ℕ) (x : Space) := ∏ k, L (m k) (x k)
@[fun_prop] lemma bs_cd (m) : ContDiff ℝ (⊤:ℕ∞) (bs m) := by unfold bs; simp only [Fin.prod_univ_three]; /-> ⊢ ContDiff ℝ ↑⊤ fun x => L (m 0) (x.ofLp 0) * L (m 1) (x.ofLp 1) * L (m 2) (x.ofLp 2) -/ fun_prop
@[fun_prop] lemma bs_df (m) : Differentiable ℝ (bs m) := (bs_cd m).differentiable (by simp)
@[fun_prop] lemma bs_ct (m) : Continuous (bs m) := (bs_cd m).continuous
lemma bs_on (m l) : J (fun x => bs m x * bs l x) = if m = l then 1 else 0 := by
  simp only [J, cube, bs, ← prod_mul_distrib]
  --> ⊢ ∫ (x : Space) in cuboid (fun x => -1) fun x => 1, ∏ x_1, L (m x_1) (x.ofLp x_1) * L (l x_1) (x.ofLp x_1) = if m = l then 1 else 0
  rw [integral_cuboid_prod fun k t => L (m k) t * L (l k) t]
  --> ⊢ ∏ k, ∫ (t : ℝ) in Set.Ico (-1) 1, L (m k) t * L (l k) t = if m = l then 1 else 0
  simp only [← L_leg, integral_legendreMode_mul (show (-1:ℝ) < 1 by norm_num), prod_boole, funext_iff]; /-> ⊢ (if ∀ i ∈ univ, m i = l i then 1 else 0) = if ∀ (x : Fin 3), m x = l x then 1 else 0 -/ simp
lemma tail (hU : ContDiff ℝ (⊤:ℕ∞) U) (E : ℕ) (S : Finset (Fin 3 → ℕ)) (h : ∀ m : Fin 3 → ℕ, ∑ k, m k * (m k + 1) < E → m ∈ S) :
    E * (J (fun x => U x ^ 2) - ∑ m ∈ S, J (fun x => bs m x * U x)^2) ≤ J (gradSq U) := by
  obtain ⟨K, k, s⟩ := cub_cpt (fun _ => -1) (fun _ => 1)
  --> K : Set Space;  k : IsCompact K;  s : (cuboid (fun x => -1) fun x => 1) ⊆ K
  obtain ⟨r, r0, hr⟩ := k.isBounded.subset_ball_lt 0 0
  --> r : ℝ;  r0 : 0 < r;  hr : K ⊆ Metric.ball 0 r
  let b : ContDiffBump (0 : Space) := ⟨r, r+1, r0, by linarith⟩
  have t : Test fun x => b x * U x := ⟨b.contDiff.mul hU, b.hasCompactSupport.mul_right⟩
  have e (x) (hx : x ∈ cube) : (fun x => b x * U x) =ᶠ[nhds x] U := by
    filter_upwards [b.eventuallyEq_one_of_mem_ball (hr (s hx))] with y hy; /-> y : Space;  hy : ↑b y = 1 y  ⊢ ↑b y * U y = U y -/ simp [hy]
  have e' (x) (hx : x ∈ cube) : b x * U x = U x := (e x hx).eq_of_nhds
  have := (expands_legendre_box (a := fun _ => -1) (b := fun _ => 1) (by norm_num) t).le (E := E)
    S (fun m hm => by norm_num; norm_cast; by_contra! c; /-> m : Fin 3 → ℕ;  hm : m ∉ S;  c : ∑ x, m x * (m x + 1) < E  ⊢ False -/ exact hm (h m c))
  --> this : (↑E * ∫ (x : Space) in cuboid (fun x => -1) fun x => 1, (↑b x * U x) ^ 2) - ∑ m ∈ S, (↑E - ∑ k, ↑(m k) * (↑(m k) + 1) * (2 / (1 - -1)) ^ 2) * (∫ (x : Space) in cuboid (fun x => -1) fun x => 1, (∏ k, legendreMode (-1) 1 (m k) (x.ofLp k)) * (↑b x * U x)) ^ 2 ≤ ∫ (x : Space) in cuboid (fun x => -1) fun x => 1, gradSq (fun x => ↑b x * U x) x
  rw [mul_sub, mul_sum]
  --> ⊢ (↑E * J fun x => U x ^ 2) - ∑ i ∈ S, ↑E * (J fun x => bs i x * U x) ^ 2 ≤ J (gradSq U)
  refine le_trans (sub_le_sub (le_of_eq ?_) (sum_le_sum fun m _ => ?_)) (this.trans_eq ?_)
  --> ⊢ (↑E * J fun x => U x ^ 2) = ↑E * ∫ (x : Space) in cuboid (fun x => -1) fun x => 1, (↑b x * U x) ^ 2
  · congr 1; /-> ⊢ (J fun x => U x ^ 2) = ∫ (x : Space) in cuboid (fun x => -1) fun x => 1, (↑b x * U x) ^ 2 -/ exact setIntegral_congr_fun measurableSet_cuboid fun x hx => by simp only [e' x hx]
  --> m : Fin 3 → ℕ;  x✝ : m ∈ S
  --> ⊢ (↑E - ∑ k, ↑(m k) * (↑(m k) + 1) * (2 / (1 - -1)) ^ 2) * (∫ (x : Space) in cuboid (fun x => -1) fun x => 1, (∏ k, legendreMode (-1) 1 (m k) (x.ofLp k)) * (↑b x * U x)) ^ 2 ≤ ↑E * (J fun x => bs m x * U x) ^ 2
  · refine mul_le_mul (sub_le_self _ (by positivity)) (le_of_eq ?_) (sq_nonneg _) (by positivity)
    --> ⊢ … = (J fun x => bs m x * U x) ^ 2
    congr 1; /-> ⊢ ∫ (x : Space) in cuboid (fun x => -1) fun x => 1, … = J fun x => bs m x * U x -/ exact setIntegral_congr_fun measurableSet_cuboid fun x hx => by simp only [e' x hx, L_leg, bs]
  --> ⊢ ∫ (x : Space) in cuboid (fun x => -1) fun x => 1, gradSq (fun x => ↑b x * U x) x = J (gradSq U)
  · exact setIntegral_congr_fun measurableSet_cuboid fun x hx => by simp only [gradSq, pd, (e x hx).fderiv_eq]
def upd (d : Fin 3) (y : ℝ) (x : Space) : Space := x + (y - x d) • unit d
lemma upd_ap (d y x k) : upd d y x k = if k = d then y else x k := by
  by_cases h : k = d <;> simp [upd, unit, h]
@[fun_prop] lemma upd_ct (d y) : Continuous (upd d y) := by unfold upd; fun_prop
lemma pd_ct (hU : ContDiff ℝ (⊤:ℕ∞) U) (v) : Continuous (pd v U) := (Calculus.contDiff_pd hU v).continuous
lemma ftc (hU : ContDiff ℝ (⊤:ℕ∞) U) (a b : Fin 3 → ℝ) (d) (h : a d < b d) :
    ∫ x in cuboid a b, pd (unit d) U x = ∫ x in cuboid a b, (b d - a d)⁻¹ * (U (upd d (b d) x) - U (upd d (a d) x)) := by
  have c := hU.continuous; have c' := pd_ct hU (unit d)
  --> c : Continuous U;  c' : Continuous (pd (unit d) U)
  let s : Slice ℝ Space := ⟨ContinuousLinearMap.toSpanSingleton ℝ (unit d), EuclideanSpace.proj d, by simp [unit]⟩
  have sp (x y) : s.put x y = upd d y x := rfl
  simp only [← integral_indicator measurableSet_cuboid]
  --> ⊢ ∫ (x : Space), (cuboid a b).indicator (pd (unit d) U) x ∂volume = ∫ (x : Space), (cuboid a b).indicator (fun x => …) x ∂volume
  rw [← (s.fubini ((cint c').integrable_indicator measurableSet_cuboid)).2,
    ← (s.fubini ((cint (by fun_prop)).integrable_indicator measurableSet_cuboid)).2]
  --> ⊢ ∫ (x : Space), ∫ (y : ℝ), (cuboid a b).indicator (pd (unit d) U) (s.put x y) ∂s.rest = ∫ (x : Space), ∫ (y : ℝ), (cuboid a b).indicator … (s.put x y) ∂s.rest
  congr 1; ext x; simp only [sp]
  --> x : Space
  --> ⊢ ∫ (y : ℝ), (cuboid a b).indicator (pd (unit d) U) (upd d y x) = ∫ (y : ℝ), (cuboid a b).indicator … (upd d y x)
  by_cases H : ∀ k, k ≠ d → x k ∈ Set.Ico (a k) (b k)
  --> H : ∀ (k : Fin 3), k ≠ d → x.ofLp k ∈ Set.Ico (a k) (b k)
  · have m (y) : upd d y x ∈ cuboid a b ↔ y ∈ Set.Ico (a d) (b d) := by
      simp only [cuboid, Set.mem_setOf_eq, upd_ap]
      --> ⊢ (∀ (k : Fin 3), (if k = d then y else x.ofLp k) ∈ Set.Ico (a k) (b k)) ↔ y ∈ Set.Ico (a d) (b d)
      refine ⟨fun h => by simpa using h d, fun h k => ?_⟩
      --> h : y ∈ Set.Ico (a d) (b d);  k : Fin 3  ⊢ (if k = d then y else x.ofLp k) ∈ Set.Ico (a k) (b k)
      split_ifs with e; /-> e : k = d  ⊢ y ∈ Set.Ico (a k) (b k) -/ exacts [e ▸ h, H k e]
    have i (F : Space → ℝ) : ∫ y, (cuboid a b).indicator F (upd d y x) = ∫ y in a d..b d, F (upd d y x) := by
      rw [intervalIntegral.integral_of_le h.le, ← integral_Ico_eq_integral_Ioc, ← integral_indicator measurableSet_Ico]
      --> ⊢ … = ∫ (x_1 : ℝ), (Set.Ico (a d) (b d)).indicator (fun t => F (upd d t x)) x_1 ∂volume
      congr 1; ext y; /-> y : ℝ  ⊢ (cuboid a b).indicator F (upd d y x) = (Set.Ico (a d) (b d)).indicator (fun t => F (upd d t x)) y -/ classical simp only [Set.indicator_apply, m]
    have uu (y z) : upd d z (upd d y x) = upd d z x := by ext k; simp only [upd_ap]; /-> k : Fin 3  ⊢ (if k = d then z else if k = d then y else x.ofLp k) = if k = d then z else x.ofLp k -/ split_ifs <;> rfl
    rw [i, i, intervalIntegral.integral_eq_sub_of_hasDerivAt (f := fun y => U (upd d y x))]
    --> ⊢ U (upd d (b d) x) - U (upd d (a d) x) = ∫ (y : ℝ) in a d..b d, (b d - a d)⁻¹ * (U (upd d (b d) (upd d y x)) - U (upd d (a d) (upd d y x)))
    · simp [uu, (sub_pos.2 h).ne', -intervalIntegral.integral_const_mul, -intervalIntegral.integral_sub]
    --> ⊢ ∀ x_1 ∈ Set.uIcc (a d) (b d), HasDerivAt (fun y => U (upd d y x)) (pd (unit d) U (upd d x_1 x)) x_1
    · intro y _
      --> y : ℝ;  a✝ : y ∈ Set.uIcc (a d) (b d)
      --> ⊢ HasDerivAt (fun y => U (upd d y x)) (pd (unit d) U (upd d y x)) y
      exact (hU.differentiable (by simp) _).hasFDerivAt.comp_hasDerivAt y
        (by simpa [upd] using (((hasDerivAt_id y).sub_const (x d)).smul_const (unit d)).const_add x)
    --> ⊢ IntervalIntegrable (fun y => pd (unit d) U (upd d y x)) volume (a d) (b d)
    · exact Continuous.intervalIntegrable (by unfold upd; fun_prop) _ _
  --> H : ¬∀ (k : Fin 3), k ≠ d → x.ofLp k ∈ Set.Ico (a k) (b k)
  · have m (y) : upd d y x ∉ cuboid a b := fun h => H fun k e => by simpa only [upd_ap, if_neg e] using h k
    simp [m]
def aff (c r : Fin 3 → ℝ) (t : Space) : Space := .toLp 2 fun k => c k + r k * t k
lemma chg (a b : Fin 3 → ℝ) (h : ∀ k, a k < b k) (hf : Continuous f) :
    ∫ x in cuboid a b, f x = (∏ k, (b k - a k)/2) * J fun t => f (aff (fun k => (a k + b k)/2) (fun k => (b k - a k)/2) t) := by
  set r := fun k => (b k - a k)/2 with hr
  --> ⊢ ∫ (x : Space) in cuboid a b, f x = univ.prod r * J fun t => f (aff (fun k => (a k + b k) / 2) r t)
  have r0 (k) : 0 < r k := by have := h k; simp only [hr]; /-> this : a k < b k  ⊢ 0 < (b k - a k) / 2 -/ linarith
  let A : Space →ₗ[ℝ] Space := Matrix.toLin (PiLp.basisFun 2 ℝ (Fin 3)) (PiLp.basisFun 2 ℝ (Fin 3)) (Matrix.diagonal r)
  have hA (t : Space) (k) : A t k = r k * t k := Matrix.mulVec_diagonal r t.ofLp k
  have p : 0 < ∏ k, r k := prod_pos fun k _ => r0 k
  have dA : LinearMap.det A = ∏ k, r k := by simp only [A, LinearMap.det_toLin, Matrix.det_diagonal]
  let c : Space := .toLp 2 fun k => (a k + b k)/2
  have := integral_map (μ := volume) (φ := A) (f := fun x => (cuboid a b).indicator f (c + x)) A.continuous_of_finiteDimensional.aemeasurable
    ((hf.measurable.indicator measurableSet_cuboid).comp (measurable_const_add c)).aestronglyMeasurable
  --> this : ∫ (y : Space), (cuboid a b).indicator f (c + y) ∂Measure.map (⇑A) volume = ∫ (x : Space), (cuboid a b).indicator f (c + A x)
  rw [Measure.map_linearMap_addHaar_eq_smul_addHaar _ (dA ▸ p.ne'), integral_smul_measure, integral_add_left_eq_self, dA,
    ENNReal.toReal_ofReal (abs_nonneg _), abs_of_pos (inv_pos.2 p), smul_eq_mul, inv_mul_eq_iff_eq_mul₀ p.ne', integral_indicator measurableSet_cuboid] at this
  --> this : ∫ (x : Space) in cuboid a b, f x ∂volume = (∏ k, r k) * ∫ (x : Space), (cuboid a b).indicator f (c + A x)
  rw [this, J, cube, ← integral_indicator measurableSet_cuboid]
  --> ⊢ (∏ k, r k) * ∫ (x : Space), (cuboid a b).indicator f (c + A x) = univ.prod r * ∫ (x : Space), (cuboid (fun x => -1) fun x => 1).indicator (fun x => f (aff (fun k => (a k + b k) / 2) r x)) x ∂volume
  congr 2; ext t
  --> t : Space  ⊢ (cuboid a b).indicator f (c + A t) = … … t
  have e : c + A t = aff (fun k => (a k + b k)/2) r t := by ext k; /-> k : Fin 3  ⊢ (c + A t).ofLp k = (aff (fun k => (a k + b k) / 2) r t).ofLp k -/ simp [aff, hA, c]
  have m : aff (fun k => (a k + b k)/2) r t ∈ cuboid a b ↔ t ∈ cuboid (fun _ => -1) (fun _ => 1) := forall_congr' fun k => by
    --> k : Fin 3
    --> ⊢ (aff (fun k => (a k + b k) / 2) r t).ofLp k ∈ Set.Ico (a k) (b k) ↔ t.ofLp k ∈ Set.Ico ((fun x => -1) k) ((fun x => 1) k)
    have := h k
    --> this : a k < b k
    simp only [aff, Set.mem_Ico, hr]; /-> ⊢ a k ≤ (a k + b k) / 2 + (b k - a k) / 2 * t.ofLp k ∧ (a k + b k) / 2 + (b k - a k) / 2 * t.ofLp k < b k ↔ -1 ≤ t.ofLp k ∧ t.ofLp k < 1 -/ constructor <;> rintro ⟨_, _⟩ <;> constructor <;> nlinarith
  --> m : aff (fun k => (a k + b k) / 2) r t ∈ cuboid a b ↔ t ∈ cuboid (fun x => -1) fun x => 1
  classical simp only [e, Set.indicator_apply, m]
structure ON (S : Finset ℕ) (b : ℕ → Space → ℝ) : Prop where
  ct : ∀ i, Continuous (b i)
  on : ∀ i ∈ S, ∀ j ∈ S, J (fun x => b i x * b j x) = if i = j then 1 else 0
section
variable {S : Finset ℕ} {b : ℕ → Space → ℝ}
lemma ON.lin (h : ON S b) (c : ℕ → ℝ) (hf : Continuous f) : J (fun x => (∑ i ∈ S, c i * b i x) * f x) = ∑ i ∈ S, c i * J fun x => b i x * f x := by
  have := h.ct; simp only [sum_mul, mul_assoc]; /-> this : ∀ (i : ℕ), Continuous (b i)  ⊢ (J fun x => ∑ x_1 ∈ S, c x_1 * (b x_1 x * f x)) = ∑ i ∈ S, c i * J fun x => b i x * f x -/ jlin
lemma ON.co (h : ON S b) (c : ℕ → ℝ) {i} (hi : i ∈ S) : J (fun x => b i x * ∑ i ∈ S, c i * b i x) = c i := by
  simp only [mul_comm (b i _)]; rw [h.lin c (h.ct i), sum_congr rfl fun j hj => by rw [h.on j hj i hi]]; /-> ⊢ (∑ j ∈ S, c j * if j = i then 1 else 0) = c i -/ simp [hi]
lemma ON.nsq (h : ON S b) (c : ℕ → ℝ) : J (fun x => (∑ i ∈ S, c i * b i x)^2) = ∑ i ∈ S, c i ^ 2 := by
  have := h.ct; simp only [sq]; rw [h.lin c (by fun_prop)]; /-> this : ∀ (i : ℕ), Continuous (b i)  ⊢ (∑ i ∈ S, c i * J fun x => b i x * ∑ i ∈ S, c i * b i x) = ∑ x ∈ S, c x * c x -/ exact sum_congr rfl fun i hi => by rw [h.co c hi]
lemma ON.dist (h : ON S b) (c : ℕ → ℝ) (hf : Continuous f) : J (fun x => (f x - ∑ i ∈ S, c i * b i x)^2) =
    J (fun x => f x ^ 2) - ∑ i ∈ S, J (fun x => b i x * f x)^2 + ∑ i ∈ S, (J (fun x => b i x * f x) - c i)^2 := by
  have := h.ct; simp only [sub_sq, mul_assoc]; jlin; simp only [mul_comm (f _)]
  --> this : ∀ (i : ℕ), Continuous (b i)
  --> ⊢ (((J fun x => f x ^ 2) - 2 * J fun x => (∑ i ∈ S, c i * b i x) * f x) + J fun x => (∑ i ∈ S, c i * b i x) ^ 2) = … + ∑ x ∈ S, ((J fun x_1 => b x x_1 * f x_1) ^ 2 - 2 * ((J fun x_1 => b x x_1 * f x_1) * c x) + c x ^ 2)
  rw [h.nsq, h.lin c hf]; simp only [sum_add_distrib, sum_sub_distrib, mul_sum, mul_comm (c _)]; /-> ⊢ (J fun x => f x ^ 2) - ∑ i ∈ S, 2 * ((J fun x => b i x * f x) * c i) + ∑ i ∈ S, c i ^ 2 = … + (∑ x ∈ S, (J fun x_1 => b x x_1 * f x_1) ^ 2 - ∑ x ∈ S, … + ∑ x ∈ S, c x ^ 2) -/ ring
lemma ON.orth (h : ON S b) (hf : Continuous f) {i} (hi : i ∈ S) : J (fun x => b i x * (f x - ∑ j ∈ S, J (fun x => b j x * f x) * b j x)) = 0 := by
  have := h.ct; simp only [mul_sub]; jlin; /-> this : ∀ (i : ℕ), Continuous (b i)  ⊢ ((J fun x => b i x * f x) - J fun x => b i x * ∑ j ∈ S, (J fun x => b j x * f x) * b j x) = 0 -/ rw [h.co _ hi, sub_self]
end
lemma ON.pot {n b} (h : ON (range n) b) (hf : Continuous f) (hU : Continuous U) {m τ : ℝ} (hτ : 0 < τ)
    (hm : ∀ x : Space, (∀ k, |x k| ≤ 1) → m ≤ f x) (c : ℕ → ℝ) (hc : ∀ i, c i = J fun x => b i x * U x) :
    quad n (fun i j => J (fun x => f x * (b i x * b j x)) - τ⁻¹ * (J (fun x => f x ^ 2 * (b i x * b j x)) -
      ∑ k ∈ range n, J (fun x => f x * (b i x * b k x)) * J (fun x => f x * (b j x * b k x)))) c ≤
    J (fun x => f x * U x ^ 2) + (τ - m) * J fun x => (U x - ∑ i ∈ range n, c i * b i x)^2 := by
  have := h.ct
  --> this : ∀ (i : ℕ), Continuous (b i)
  obtain ⟨φ, hφ⟩ : ∃ φ : Space → ℝ, ∀ x, ∑ i ∈ range n, c i * b i x = φ x := ⟨_, fun _ => rfl⟩
  have cφ : Continuous φ := by rw [← funext hφ]; /-> ⊢ Continuous fun x => ∑ i ∈ range n, c i * b i x -/ fun_prop
  have l (g : Space → ℝ) (hg : Continuous g) (k) : ∑ i ∈ range n, J (fun x => g x * (b i x * b k x)) * c i = J fun x => b k x * (g x * φ x) := by
    trans J fun x => φ x * (g x * b k x)
    --> ⊢ ∑ i ∈ range n, (J fun x => g x * (b i x * b k x)) * c i = J fun x => φ x * (g x * b k x)
    · simp only [← hφ]; rw [h.lin c (by fun_prop)]; /-> ⊢ … = ∑ i ∈ range n, c i * J fun x => b i x * (g x * b k x) -/ exact scg fun i _ => by rw [mul_comm]; congr 1; /-> i : ℕ;  x✝ : i < n  ⊢ (J fun x => g x * (b i x * b k x)) = J fun x => b i x * (g x * b k x) -/ exact J_cg fun _ => by ring
    --> ⊢ (J fun x => φ x * (g x * b k x)) = J fun x => b k x * (g x * φ x)
    · exact J_cg fun _ => by ring
  have q (g : Space → ℝ) (hg : Continuous g) : quad n (fun i j => J fun x => g x * (b i x * b j x)) c = J fun x => φ x * (g x * φ x) := by
    have := h.lin c (f := fun x => g x * φ x) (by fun_prop)
    --> this : (J fun x => (∑ i ∈ range n, c i * b i x) * (g x * φ x)) = ∑ i ∈ range n, c i * J fun x => b i x * (g x * φ x)
    simp only [hφ, ← l g hg, mul_sum] at this
    --> this : (J fun x => φ x * (g x * φ x)) = ∑ x ∈ range n, ∑ i ∈ range n, c x * ((J fun x_1 => g x_1 * (b i x_1 * b x x_1)) * c i)
    rw [this, quad, sum_comm]; /-> ⊢ ∑ y ∈ range n, ∑ x ∈ range n, (c x * J fun x_1 => g x_1 * (b x x_1 * b y x_1)) * c y = ∑ x ∈ range n, ∑ i ∈ range n, c x * ((J fun x_1 => g x_1 * (b i x_1 * b x x_1)) * c i) -/ exact scg fun _ _ => scg fun _ _ => by ring
  rw [quad_sub, quad_mul, quad_sub, quad_sum, q f hf, q (fun x => f x ^ 2) (by fun_prop)]
  --> ⊢ (J fun x => φ x * (f x * φ x)) - τ⁻¹ * ((J fun x => φ x * (f x ^ 2 * φ x)) - ∑ a ∈ range n, quad n (fun i j => (J fun x => f x * (b i x * b a x)) * J fun x => f x * (b j x * b a x)) c) ≤ …
  simp only [quad_outer, l f hf, hφ, ← sq]
  --> ⊢ (J fun x => φ x * (f x * φ x)) - τ⁻¹ * ((J fun x => φ x * (f x ^ 2 * φ x)) - ∑ x ∈ range n, (J fun x_1 => b x x_1 * (f x_1 * φ x_1)) ^ 2) ≤ (J fun x => f x * U x ^ 2) + (τ - m) * J fun x => (U x - φ x) ^ 2
  set e := fun k => J fun x => b k x * (f x * φ x) with he
  have d := h.dist e (f := fun x => f x * φ x) (by fun_prop)
  --> d : (J fun x => (f x * φ x - ∑ i ∈ range n, e i * b i x) ^ 2) = (J fun x => (f x * φ x) ^ 2) - ∑ i ∈ range n, (J fun x => b i x * (f x * φ x)) ^ 2 + ∑ i ∈ range n, ((J fun x => b i x * (f x * φ x)) - e i) ^ 2
  have o := h.lin e (f := fun x => U x - φ x) (by fun_prop)
  --> o : (J fun x => (∑ i ∈ range n, e i * b i x) * (U x - φ x)) = ∑ i ∈ range n, e i * J fun x => b i x * (U x - φ x)
  rw [sum_eq_zero fun i hi => by simp only [← hφ, hc, h.orth hU hi, mul_zero]] at o
  --> o : (J fun x => (∑ i ∈ range n, e i * b i x) * (U x - φ x)) = 0
  have k := J_le (f := fun x => φ x * (f x * φ x) - τ⁻¹ * (f x * φ x - ∑ i ∈ range n, e i * b i x)^2 + 2 * ((∑ i ∈ range n, e i * b i x) * (U x - φ x)))
    (g := fun x => f x * U x ^ 2 + (τ - m) * (U x - φ x)^2) (by fun_prop) (by fun_prop) fun x hx => by
      --> x : Space;  hx : ∀ (k : Fin 3), |x.ofLp k| ≤ 1
      --> ⊢ φ x * (f x * φ x) - τ⁻¹ * (f x * φ x - ∑ i ∈ range n, e i * b i x) ^ 2 + 2 * ((∑ i ∈ range n, e i * b i x) * (U x - φ x)) ≤ f x * U x ^ 2 + (τ - m) * (U x - φ x) ^ 2
      generalize ∑ i ∈ range n, e i * b i x = z
      --> z : ℝ  ⊢ φ x * (f x * φ x) - τ⁻¹ * (f x * φ x - z) ^ 2 + 2 * (z * (U x - φ x)) ≤ …
      have h1 := mul_nonneg (sub_nonneg.2 (hm x hx)) (sq_nonneg (U x - φ x))
      --> h1 : 0 ≤ (f x - m) * (U x - φ x) ^ 2
      have h2 : 0 ≤ τ⁻¹ * (f x * φ x - z + τ * (U x - φ x))^2 := by positivity
      rw [← sub_nonneg]; refine (add_nonneg h1 h2).trans_eq ?_; field_simp; /-> ⊢ (f x - m) * (U x - φ x) ^ 2 * τ + (f x * φ x - z + (U x - φ x) * τ) ^ 2 = τ * (f x * U x ^ 2 + (U x - φ x) ^ 2 * (τ - m)) - (f x * φ x ^ 2 * τ - (f x * φ x - z) ^ 2 + (U x - φ x) * τ * z * 2) -/ ring
  --> k : (J fun x => φ x * (f x * φ x) - τ⁻¹ * (f x * φ x - ∑ i ∈ range n, e i * b i x) ^ 2 + 2 * ((∑ i ∈ range n, e i * b i x) * (U x - φ x))) ≤ J fun x => f x * U x ^ 2 + (τ - m) * (U x - φ x) ^ 2
  jlin at k
  --> k : (((J fun x => φ x * (f x * φ x)) - τ⁻¹ * J fun x => …) + 2 * J fun x => (∑ i ∈ range n, e i * b i x) * (U x - φ x)) ≤ (J fun x => f x * U x ^ 2) + (τ - m) * J fun x => (U x - φ x) ^ 2
  rw [o, d] at k
  --> k : (J fun x => φ x * (f x * φ x)) - τ⁻¹ * ((J fun x => (f x * φ x) ^ 2) - ∑ i ∈ range n, (J fun x => b i x * (f x * φ x)) ^ 2 + ∑ i ∈ range n, ((J fun x => b i x * (f x * φ x)) - e i) ^ 2) + 2 * 0 ≤ …
  rw [J_cg (f := fun x => φ x * (f x ^ 2 * φ x)) (g := fun x => (f x * φ x)^2) fun _ => by ring]
  --> ⊢ (J fun x => φ x * (f x * φ x)) - τ⁻¹ * ((J fun x => (f x * φ x) ^ 2) - …) ≤ …
  simpa [he] using k
end W
end
end

-- Module Typ
def Typ.Facts : Prop :=
  (∀ «T» : ℕ, «T» < (Numerics.«nT») → (((Numerics.«tn» «T») ≤ (Numerics.«tn2» «T»)) ∧ (((Numerics.«tn» «T») ≤ (Numerics.«tN» «T»)) ∧ (((0 : ℝ) ≤ (Numerics.«theta» «T»)) ∧ ((Numerics.«theta» «T») ≤ (1 : ℝ)))))) ∧
  (∀ «T» : ℕ, «T» < (Numerics.«nT») → (∀ «i» : ℕ, «i» < … (the rest restates the numerics in Lean)
section
noncomputable section
namespace W
open QM Numerics Finset Real
variable {U : Space → ℝ} {T : ℕ}
def bb (T i : ℕ) := bs fun k => al T i k
@[fun_prop] lemma bb_cd (T i) : ContDiff ℝ (⊤:ℕ∞) (bb T i) := bs_cd _
@[fun_prop] lemma bb_df (T i) : Differentiable ℝ (bb T i) := bs_df _
@[fun_prop] lemma bb_ct (T i) : Continuous (bb T i) := bs_ct _
lemma bb_eq (T i) (d : Fin 3) (x) : bb T i x = L (al T i d) (x d) * (L (al T i ((d.val+1)%3)) (x (d+1)) * L (al T i ((d.val+2)%3)) (x (d+2))) := by
  fin_cases d <;> simp [bb, bs, Fin.prod_univ_three] <;> ring
lemma d1 (d : Fin 3) : d + 1 ≠ d := by revert d; decide
lemma d2 (d : Fin 3) : d + 2 ≠ d := by revert d; decide
def Fc (U : Space → ℝ) (d : Fin 3) (e : ℕ) (p q : ℝ → ℝ) := 2⁻¹ * J fun x => p (x (d+1)) * q (x (d+2)) * U (upd d (sg e) x)
def cf (T : ℕ) (U : Space → ℝ) (i : ℕ) := J fun x => bb T i x * U x
def xv (T : ℕ) (U : Space → ℝ) (p : ℕ) := if p < tn T then cf T U p else Fc U (Fin.ofNat 3 (vf T p / 2)) (vf T p % 2) (· ^ va T p) (· ^ vb T p)
lemma xv_c (h : tn T ≤ tN T) (w : ℕ → ℝ) : ∑ p ∈ range (tN T), (if p < tn T then w p else 0) * xv T U p = ∑ p ∈ range (tn T), w p * cf T U p := by
  rw [← sum_lt h]; /-> ⊢ … = ∑ i ∈ range (tN T), if i < tn T then w i * cf T U i else 0 -/ exact scg fun p _ => by unfold xv; /-> p : ℕ;  x✝ : p < tN T  ⊢ ((if p < tn T then w p else 0) * if p < tn T then cf T U p else Fc U (Fin.ofNat 3 (vf T p / 2)) (vf T p % 2) (fun x => x ^ va T p) fun x => x ^ vb T p) = if p < tn T then w p * cf T U p else 0 -/ split_ifs <;> simp
lemma xv_f (hU : Continuous U) (d : Fin 3) {e A B : ℕ} (he : e < 2) (h : ∀ a < A+1, ∀ b < B+1, cnt T (2*d.val+e) a b = 1) (u v : ℕ → ℝ) :
    Fc U d e (fun t => ∑ a ∈ range (A+1), u a * t ^ a) (fun t => ∑ a ∈ range (B+1), v a * t ^ a) =
    ∑ p ∈ range (tN T), (if tn T ≤ p ∧ vf T p = 2*d.val+e ∧ va T p ≤ A ∧ vb T p ≤ B then u (va T p) * v (vb T p) else 0) * xv T U p := by
  trans ∑ a ∈ range (A+1), ∑ b ∈ range (B+1), u a * v b * Fc U d e (· ^ a) (· ^ b)
  --> ⊢ … = ∑ a ∈ range (A + 1), ∑ b ∈ range (B + 1), u a * v b * Fc U d e (fun x => x ^ a) fun x => x ^ b
  · simp only [Fc, sum_mul_sum]; simp only [sum_mul]; jlin; simp only [mul_sum, ← J_mul]
    --> ⊢ (∑ x ∈ range (A + 1), ∑ x_1 ∈ range (B + 1), J fun x_2 => 2⁻¹ * (u x * x_2.ofLp (d + 1) ^ x * (v x_1 * x_2.ofLp (d + 2) ^ x_1) * U (upd d (sg e) x_2))) = ∑ x ∈ range (A + 1), ∑ x_1 ∈ range (B + 1), J fun x_2 => u x * v x_1 * (2⁻¹ * (x_2.ofLp (d + 1) ^ x * x_2.ofLp (d + 2) ^ x_1 * U (upd d (sg e) x_2)))
    exact scg fun _ _ => scg fun _ _ => J_cg fun _ => by ring
  --> ⊢ (∑ a ∈ range (A + 1), ∑ b ∈ range (B + 1), u a * v b * Fc U d e (fun x => x ^ a) fun x => x ^ b) = …
  rw [scg fun a ha => scg fun b hb => cnt1 (h a ha b hb) (f := fun p => u (va T p) * v (vb T p) * xv T U p) (by
    --> a : ℕ;  ha : a < A + 1;  b : ℕ;  hb : b < B + 1
    --> ⊢ ∀ (p : ℕ), tn T ≤ p ∧ vf T p = 2 * ↑d + e ∧ va T p = a ∧ vb T p = b → u (va T p) * v (vb T p) * xv T U p = …
    rintro p ⟨h1, h2, rfl, rfl⟩
    --> p : ℕ;  h1 : tn T ≤ p;  h2 : vf T p = 2 * ↑d + e;  ha : va T p < A + 1;  hb : vb T p < B + 1
    --> ⊢ u (va T p) * v (vb T p) * xv T U p = u (va T p) * v (vb T p) * Fc U d e (fun x => x ^ va T p) fun x => x ^ vb T p
    rw [xv, if_neg (by omega), show vf T p / 2 = d by omega, show vf T p % 2 = e by omega]; /-> ⊢ (u (va T p) * v (vb T p) * Fc U (Fin.ofNat 3 ↑d) e (fun x => x ^ va T p) fun x => x ^ vb T p) = … -/ simp)]
  --> ⊢ (∑ i ∈ range (A + 1), ∑ i_1 ∈ range (B + 1), ∑ p ∈ range (tN T), if tn T ≤ p ∧ vf T p = 2 * ↑d + e ∧ va T p = i ∧ vb T p = i_1 then u (va T p) * v (vb T p) * xv T U p else 0) = …
  rw [scg fun _ _ => sum_comm, sum_comm]; refine scg fun p _ => ?_
  --> p : ℕ;  x✝ : p < tN T
  --> ⊢ (∑ x ∈ range (A + 1), ∑ x_1 ∈ range (B + 1), if tn T ≤ p ∧ vf T p = 2 * ↑d + e ∧ va T p = x ∧ vb T p = x_1 then u (va T p) * v (vb T p) * xv T U p else 0) = …
  simp [ite_and]
lemma bb_on (h : Typ.Facts) (hT : T < nT) {S : Finset ℕ} (hS : ∀ i ∈ S, i < tn2 T) : ON S (bb T) := by
  refine ⟨bb_ct T, fun i hi j hj => (bs_on _ _).trans (if_congr ⟨fun e => ?_, fun e => by rw [e]⟩ rfl rfl)⟩
  --> i : ℕ;  hi : i ∈ S;  j : ℕ;  hj : j ∈ S;  e : (fun k => al T i ↑k) = fun k => al T j ↑k  ⊢ i = j
  have := h.2.1 T hT i (hS i hi) j (hS j hj)
  --> this : i = j ∨ al T i 0 ≠ al T j 0 ∨ al T i 1 ≠ al T j 1 ∨ al T i 2 ≠ al T j 2
  have e (k) (hk : k < 3) : al T i k = al T j k := congrFun e ⟨k, hk⟩
  simpa [e] using this
lemma bb_on' (h : Typ.Facts) (hT : T < nT) : ON (range (tn T)) (bb T) := bb_on h hT fun _ hi => (mem_range.1 hi).trans_le (h.1 T hT).1
lemma bb_pd (r : Ref.Facts) (h : Typ.Facts) (hT : T < nT) (d : Fin 3) {i} (hi : i < tn2 T) (ok : tok T d i = 1) (x) :
    pd (unit d) (bb T i) x = ∑ j ∈ range (tn T), Dm T d i j * bb T j x := by
  obtain ⟨a, b, -⟩ := (h.2.2.2.2.1 T hT d d.2 i hi).resolve_left (by simp [ok])
  --> a : al T i ↑d < 10
  --> b : ∀ k < al T i ↑d, (∑ j ∈ range (tn T), if al T j ↑d = k ∧ al T j ((↑d + 1) % 3) = al T i ((↑d + 1) % 3) ∧ al T j ((↑d + 2) % 3) = al T i ((↑d + 2) % 3) then 1 else 0) = 1
  trans (∑ k ∈ range (al T i d), nr (al T i d) / nr k * dP (al T i d) k * L k (x d)) * (L (al T i ((d.val+1)%3)) (x (d+1)) * L (al T i ((d.val+2)%3)) (x (d+2)))
  --> ⊢ pd (unit d) (bb T i) x = (∑ k ∈ range (al T i ↑d), nr (al T i ↑d) / nr k * dP (al T i ↑d) k * L k (x.ofLp d)) * (L (al T i ((↑d + 1) % 3)) (x.ofLp (d + 1)) * L (al T i ((↑d + 2) % 3)) (x.ofLp (d + 2)))
  · refine pd_of_line (bb_df T i x) ?_
    --> ⊢ HasDerivAt (fun t => bb T i (x + t • unit d)) (… * …) 0
    have := ((L_der r a (x d + 0)).comp_const_add (x d) 0).mul_const (L (al T i ((d.val+1)%3)) (x (d+1)) * L (al T i ((d.val+2)%3)) (x (d+2)))
    --> this : HasDerivAt (fun y => L (al T i ↑d) (x.ofLp d + y) * (L (al T i ((↑d + 1) % 3)) (x.ofLp (d + 1)) * L (al T i ((↑d + 2) % 3)) (x.ofLp (d + 2)))) ((∑ k ∈ range (al T i ↑d), nr (al T i ↑d) / nr k * dP (al T i ↑d) k * L k (x.ofLp d + 0)) * (L (al T i ((↑d + 1) % 3)) (x.ofLp (d + 1)) * L (al T i ((↑d + 2) % 3)) (x.ofLp (d + 2)))) 0
    simpa [bb_eq T i d, unit, d1, d2] using this
  --> ⊢ (∑ k ∈ range (al T i ↑d), nr (al T i ↑d) / nr k * dP (al T i ↑d) k * L k (x.ofLp d)) * (L (al T i ((↑d + 1) % 3)) (x.ofLp (d + 1)) * L (al T i ((↑d + 2) % 3)) (x.ofLp (d + 2))) = …
  simp only [Dm, sum_mul, ite_mul, zero_mul]; rw [sum_comm]
  --> ⊢ ∑ i_1 ∈ range (al T i ↑d), nr (al T i ↑d) / nr i_1 * dP (al T i ↑d) i_1 * L i_1 (x.ofLp d) * … = ∑ y ∈ range (al T i ↑d), ∑ x_1 ∈ range (tn T), if al T x_1 ↑d = y ∧ al T x_1 ((↑d + 1) % 3) = al T i ((↑d + 1) % 3) ∧ al T x_1 ((↑d + 2) % 3) = al T i ((↑d + 2) % 3) then nr (al T i ↑d) / nr y * dP (al T i ↑d) y * bb T x_1 x else 0
  refine scg fun k hk => cnt1 (b k hk) ?_
  --> k : ℕ;  hk : k < al T i ↑d
  --> ⊢ ∀ (p : ℕ), al T p ↑d = k ∧ al T p ((↑d + 1) % 3) = al T i ((↑d + 1) % 3) ∧ al T p ((↑d + 2) % 3) = al T i ((↑d + 2) % 3) → nr (al T i ↑d) / nr k * dP (al T i ↑d) k * bb T p x = nr (al T i ↑d) / nr k * dP (al T i ↑d) k * L k (x.ofLp d) * …
  rintro j ⟨p, q, s⟩; rw [bb_eq T j d, p, q, s]; /-> j : ℕ;  p : al T j ↑d = k;  q : al T j ((↑d + 1) % 3) = al T i ((↑d + 1) % 3);  s : al T j ((↑d + 2) % 3) = al T i ((↑d + 2) % 3)  ⊢ … * (L k (x.ofLp d) * …) = nr (al T i ↑d) / nr k * dP (al T i ↑d) k * L k (x.ofLp d) * (L (al T i ((↑d + 1) % 3)) (x.ofLp (d + 1)) * L (al T i ((↑d + 2) % 3)) (x.ofLp (d + 2))) -/ ring
lemma Gm_eq (r : Ref.Facts) (h : Typ.Facts) (hT : T < nT) (hU : ContDiff ℝ (⊤:ℕ∞) U) (d : Fin 3) {i} (hi : i < tn2 T) (ok : tok T d i = 1) :
    ∑ p ∈ range (tN T), Gm T d i p * xv T U p = J fun x => bb T i x * pd (unit d) U x := by
  obtain ⟨-, -, c⟩ := (h.2.2.2.2.1 T hT d d.2 i hi).resolve_left (by simp [ok])
  --> c : ∀ e < 2, ∀ a < al T i ((↑d + 1) % 3) + 1, ∀ b < al T i ((↑d + 2) % 3) + 1, cnt T (2 * ↑d + e) a b = 1
  have cU := hU.continuous; have := pd_ct hU (unit d)
  --> cU : Continuous U;  this : Continuous (pd (unit d) U)
  have F : J _ = J _ := ftc ((bb_cd T i).mul hU) (fun _ => -1) (fun _ => 1) d (by norm_num)
  --> F : J (pd (unit d) fun x => bb T i x * U x) = J fun x => (1 - -1)⁻¹ * (bb T i (upd d 1 x) * U (upd d 1 x) - bb T i (upd d (-1) x) * U (upd d (-1) x))
  have dU := hU.differentiable (by simp)
  --> dU : Differentiable ℝ U
  change J (fun x => pd (unit d) _ x) = _ at F
  --> F : (J fun x => pd (unit d) (fun x => bb T i x * U x) x) = …
  simp only [fun x => pd_mul (v := unit d) (bb_df T i x) (dU x), bb_pd r h hT d hi ok, sum_mul, mul_assoc] at F
  --> F : (J fun x => ∑ x_1 ∈ range (tn T), Dm T (↑d) i x_1 * (bb T x_1 x * U x) + bb T i x * pd (unit d) U x) = …
  jlin at F
  --> F : ((∑ x ∈ range (tn T), Dm T (↑d) i x * J fun x_1 => bb T x x_1 * U x_1) + J fun x => bb T i x * pd (unit d) U x) = (1 - -1)⁻¹ * ((J fun x => bb T i (upd d 1 x) * U (upd d 1 x)) - J fun x => …)
  have f (y) : J (fun x => bb T i (upd d y x) * U (upd d y x)) = L (al T i d) y * J fun x => L (al T i ((d.val+1)%3)) (x (d+1)) * L (al T i ((d.val+2)%3)) (x (d+2)) * U (upd d y x) := by
    rw [← J_mul]; /-> ⊢ … = J fun x => L (al T i ↑d) y * (… * U (upd d y x)) -/ exact J_cg fun x => by simp only [bb_eq T i d, upd_ap, d1, d2, if_true, if_false]; /-> x : Space  ⊢ L (al T i ↑d) y * (… * …) * U (upd d y x) = L (al T i ↑d) y * (L (al T i ((↑d + 1) % 3)) (x.ofLp (d + 1)) * L (al T i ((↑d + 2) % 3)) (x.ofLp (d + 2)) * U (upd d y x)) -/ ring
  simp only [Gm, sub_mul, sum_sub_distrib, xv_c (h.1 T hT).2.1, sum_mul (range 2), mul_assoc]
  --> ⊢ ∑ x ∈ range (tN T), ∑ x_1 ∈ range 2, sg x_1 * ((∑ k ∈ range (al T i ↑d + 1), Lc (al T i ↑d) k * sg x_1 ^ k) * ((if tn T ≤ x ∧ vf T x = 2 * ↑d + x_1 ∧ va T x ≤ al T i ((↑d + 1) % 3) ∧ vb T x ≤ al T i ((↑d + 2) % 3) then Lc (al T i ((↑d + 1) % 3)) (va T x) * Lc (al T i ((↑d + 2) % 3)) (vb T x) else 0) * xv T U x)) - ∑ p ∈ range (tn T), Dm T (↑d) i p * cf T U p = …
  rw [sum_comm]; simp only [← mul_sum]
  --> ⊢ ∑ x ∈ range 2, sg x * ((∑ k ∈ range (al T i ↑d + 1), Lc (al T i ↑d) k * sg x ^ k) * ∑ i_1 ∈ range (tN T), (if tn T ≤ i_1 ∧ vf T i_1 = 2 * ↑d + x ∧ va T i_1 ≤ al T i ((↑d + 1) % 3) ∧ vb T i_1 ≤ al T i ((↑d + 2) % 3) then Lc (al T i ((↑d + 1) % 3)) (va T i_1) * Lc (al T i ((↑d + 2) % 3)) (vb T i_1) else 0) * xv T U i_1) - … = …
  rw [scg (n := 2) fun e he => by rw [← xv_f cU d he (c e he)]]
  --> ⊢ ∑ i_1 ∈ range 2, sg i_1 * ((∑ k ∈ range (al T i ↑d + 1), Lc (al T i ↑d) k * sg i_1 ^ k) * Fc U d i_1 (fun t => ∑ a ∈ range (al T i ((↑d + 1) % 3) + 1), Lc (al T i ((↑d + 1) % 3)) a * t ^ a) fun t => ∑ a ∈ range (al T i ((↑d + 2) % 3) + 1), Lc (al T i ((↑d + 2) % 3)) a * t ^ a) - … = …
  change ∑ e ∈ range 2, sg e * (L _ (sg e) * Fc U d e (L _) (L _)) - _ = _
  --> ⊢ ∑ e ∈ range 2, sg e * (L (al T i ↑d) (sg e) * Fc U d e (L (al T i ((↑d + 1) % 3))) (L (al T i ((↑d + 2) % 3)))) - … = …
  rw [f, f] at F
  --> F : … = (1 - -1)⁻¹ * ((L (al T i ↑d) 1 * J fun x => L (al T i ((↑d + 1) % 3)) (x.ofLp (d + 1)) * L (al T i ((↑d + 2) % 3)) (x.ofLp (d + 2)) * U (upd d 1 x)) - L (al T i ↑d) (-1) * J fun x => L (al T i ((↑d + 1) % 3)) (x.ofLp (d + 1)) * L (al T i ((↑d + 2) % 3)) (x.ofLp (d + 2)) * U (upd d (-1) x))
  simp [sum_range_succ, sg, Fc, cf] at F ⊢; /-> F : … = (1 + 1)⁻¹ * …  ⊢ (-(L (al T i ↑d) (-1) * (2⁻¹ * J fun x => L (al T i ((↑d + 1) % 3)) (x.ofLp (d + 1)) * L (al T i ((↑d + 2) % 3)) (x.ofLp (d + 2)) * U (upd d (-1) x))) + L (al T i ↑d) 1 * (2⁻¹ * J fun x => L (al T i ((↑d + 1) % 3)) (x.ofLp (d + 1)) * L (al T i ((↑d + 2) % 3)) (x.ofLp (d + 2)) * U (upd d 1 x)) - ∑ p ∈ range (tn T), Dm T (↑d) i p * J fun x => bb T p x * U x) = … -/ linarith
lemma kin (r : Ref.Facts) (h : Typ.Facts) (hT : T < nT) (hU : ContDiff ℝ (⊤:ℕ∞) U) :
    quad (tN T) (Km T) (xv T U) + theta T * (tL T * J fun x => (U x - ∑ i ∈ range (tn T), cf T U i * bb T i x)^2) ≤ J (gradSq U) := by
  obtain ⟨n2, nN, t0, t1⟩ := h.1 T hT
  --> n2 : tn T ≤ tn2 T;  nN : tn T ≤ tN T;  t0 : 0 ≤ theta T;  t1 : theta T ≤ 1
  obtain ⟨z, hz⟩ : ∃ z : ℕ → ℝ, ∀ j, z j = ∑ p ∈ range (tN T), Ps T j p * xv T U p := ⟨_, fun _ => rfl⟩
  have hv : ContDiff ℝ (⊤:ℕ∞) fun x => U x - ∑ i ∈ range (tn T), z i * bb T i x := by fun_prop
  have t := tail hv (tL T) ((range (tn T)).image fun i (k : Fin 3) => al T i k) fun m hm => by
    --> m : Fin 3 → ℕ;  hm : ∑ k, m k * (m k + 1) < tL T  ⊢ m ∈ image (fun i k => al T i ↑k) (range (tn T))
    rw [Fin.sum_univ_three] at hm
    --> hm : m 0 * (m 0 + 1) + m 1 * (m 1 + 1) + m 2 * (m 2 + 1) < tL T
    obtain ⟨i, hi, e⟩ := exists_ne_zero_of_sum_ne_zero ((h.2.2.1 T hT (m 0) (by nlinarith) (m 1) (by nlinarith) (m 2) (by nlinarith)).resolve_left (by omega))
    --> i : ℕ;  hi : i ∈ range (tn T)
    --> e : (if al T i 0 = m 0 ∧ al T i 1 = m 1 ∧ al T i 2 = m 2 then 1 else 0) ≠ 0
    refine mem_image.2 ⟨i, hi, ?_⟩
    --> ⊢ (fun k => al T i ↑k) = m
    simp at e; ext k; /-> e : al T i 0 = m 0 ∧ al T i 1 = m 1 ∧ al T i 2 = m 2;  k : Fin 3  ⊢ al T i ↑k = m k -/ fin_cases k <;> simp [e]
  --> t : ↑(tL T) * ((J fun x => (U x - ∑ i ∈ range (tn T), z i * bb T i x) ^ 2) - ∑ m ∈ image (fun i k => al T i ↑k) (range (tn T)), (J fun x => bs m x * (U x - ∑ i ∈ range (tn T), z i * bb T i x)) ^ 2) ≤ J (gradSq fun x => U x - ∑ i ∈ range (tn T), z i * bb T i x)
  replace t := le_trans (a := tL T * J fun x => (U x - ∑ i ∈ range (tn T), cf T U i * bb T i x)^2) (mul_le_mul_of_nonneg_left (by
    --> ⊢ (J …) ≤ (J fun x => (U x - ∑ i ∈ range (tn T), z i * bb T i x) ^ 2) - ∑ m ∈ image (fun i k => al T i ↑k) (range (tn T)), (J fun x => bs m x * (U x - ∑ i ∈ range (tn T), z i * bb T i x)) ^ 2
    have o := bb_on' h hT; have c := hU.continuous
    --> o : ON (range (tn T)) (bb T);  c : Continuous U
    refine le_trans (le_of_eq ?_) (sub_le_sub_left (sum_image_le_of_nonneg fun _ _ => sq_nonneg _) _)
    --> ⊢ … = … - ∑ u ∈ range (tn T), (J fun x => bs (fun k => al T u ↑k) x * …) ^ 2
    rw [o.dist _ c, o.dist _ c]
    --> ⊢ (J fun x => U x ^ 2) - ∑ i ∈ range (tn T), (J fun x => bb T i x * U x) ^ 2 + ∑ i ∈ range (tn T), ((J fun x => bb T i x * U x) - cf T U i) ^ 2 = (J fun x => U x ^ 2) - ∑ i ∈ range (tn T), (J fun x => bb T i x * U x) ^ 2 + ∑ i ∈ range (tn T), ((J fun x => bb T i x * U x) - z i) ^ 2 - …
    have e (i) (hi : i < tn T) : J (fun x => bs (fun k => al T i k) x * (U x - ∑ i ∈ range (tn T), z i * bb T i x))^2 = (cf T U i - z i)^2 := by
      simp only [mul_sub]; jlin; congr 2; /-> ⊢ (J fun x => bs (fun k => al T i ↑k) x * ∑ i ∈ range (tn T), z i * bb T i x) = z i -/ exact o.co z (mem_range.2 hi)
    rw [scg e]; simp [cf]) (Nat.cast_nonneg _)) t
  --> t : (↑(tL T) * J fun x => (U x - ∑ i ∈ range (tn T), cf T U i * bb T i x) ^ 2) ≤ …
  grw [t]
  --> ⊢ quad (tN T) (Km T) (xv T U) + theta T * J (gradSq fun x => U x - ∑ i ∈ range (tn T), z i * bb T i x) ≤ J (gradSq U)
  unfold gradSq
  --> ⊢ (quad (tN T) (Km T) (xv T U) + theta T * J fun x => ∑ k, pd (unit k) (fun x => …) x ^ 2) ≤ J fun x => ∑ k, pd (unit k) U x ^ 2
  rw [J_sum _ fun k => (pd_ct hv _).fun_pow 2, J_sum _ fun k => (pd_ct hU _).fun_pow 2,
    quad_cg (A := Km T) (fun i hi j hj => if_pos ⟨hi, hj⟩) fun _ _ => rfl, quad_sum, sum_range (n := 3), mul_sum, ← sum_add_distrib]
  --> ⊢ ∑ x, (quad (tN T) (fun i j => ∑ i_1 ∈ range (tn2 T), if tok T (↑x) i_1 = 1 then Gm T (↑x) i_1 i * Gm T (↑x) i_1 j - theta T * (Hm T (↑x) i_1 i * Hm T (↑x) i_1 j) else 0) (xv T U) + theta T * J fun i => pd (unit x) … i ^ 2) ≤ ∑ i, J fun i_1 => pd (unit i) U i_1 ^ 2
  refine sum_le_sum fun d _ => ?_
  --> d : Fin 3;  x✝ : d ∈ univ
  --> ⊢ (quad (tN T) (fun i j => ∑ i_1 ∈ range (tn2 T), if tok T (↑d) i_1 = 1 then Gm T (↑d) i_1 i * Gm T (↑d) i_1 j - theta T * (Hm T (↑d) i_1 i * Hm T (↑d) i_1 j) else 0) (xv T U) + theta T * J fun i => pd (unit d) … i ^ 2) ≤ J fun i => pd (unit d) U i ^ 2
  simp only [← sum_filter]
  --> ⊢ (quad (tN T) (fun i j => ∑ a ∈ range (tn2 T) with tok T (↑d) a = 1, (Gm T (↑d) a i * Gm T (↑d) a j - theta T * (Hm T (↑d) a i * Hm T (↑d) a j))) (xv T U) + …) ≤ J fun i => pd (unit d) U i ^ 2
  set S := (range (tn2 T)).filter fun i => tok T d i = 1
  --> ⊢ (quad (tN T) (fun i j => ∑ a ∈ S, …) (xv T U) + …) ≤ J fun i => pd (unit d) U i ^ 2
  have mS {i} (hi : i ∈ S) : i < tn2 T ∧ tok T d i = 1 := by simpa [S] using hi
  have o := bb_on h hT (S := S) fun i hi => (mS hi).1
  --> o : ON S (bb T)
  have ok := h.2.2.2.1 T hT d d.2
  --> ok : ∀ i < tn T, tok T (↑d) i = 1
  let γ (i) := ∑ p ∈ range (tn T), (if i < tn T then Dm T d p i else 0) * z p
  have hγ (i) : ∑ p ∈ range (tN T), (if i < tn T then ∑ j ∈ range (tn T), Dm T d j i * Ps T j p else 0) * xv T U p = γ i := by
    simp only [γ, hz]; split_ifs; swap; /-> h✝ : ¬i < tn T  ⊢ ∑ x ∈ range (tN T), 0 * xv T U x = ∑ x ∈ range (tn T), 0 * ∑ p ∈ range (tN T), Ps T x p * xv T U p -/ simp
    --> h✝ : i < tn T
    --> ⊢ ∑ x ∈ range (tN T), (∑ j ∈ range (tn T), Dm T (↑d) j i * Ps T j x) * xv T U x = ∑ x ∈ range (tn T), Dm T (↑d) x i * ∑ p ∈ range (tN T), Ps T x p * xv T U p
    simp only [sum_mul, mul_sum, mul_assoc]; /-> ⊢ ∑ x ∈ range (tN T), ∑ x_1 ∈ range (tn T), Dm T (↑d) x_1 i * (Ps T x_1 x * xv T U x) = ∑ x ∈ range (tn T), ∑ i_1 ∈ range (tN T), Dm T (↑d) x i * (Ps T x i_1 * xv T U i_1) -/ exact sum_comm
  have e (x) : pd (unit d) (fun x => U x - ∑ i ∈ range (tn T), z i * bb T i x) x = pd (unit d) U x - ∑ i ∈ S, γ i * bb T i x := by
    have := hU.differentiable (by simp)
    --> this : Differentiable ℝ U
    simp (disch := (intros; fun_prop)) only [pd_sub, pd_sum, pd_const_mul]
    --> ⊢ pd (unit d) U x - ∑ x_1 ∈ range (tn T), z x_1 * pd (unit d) (bb T x_1) x = …
    congr 1; simp only [γ, sum_mul]; rw [sum_comm]
    --> ⊢ … = ∑ y ∈ range (tn T), ∑ x_1 ∈ S, (if x_1 < tn T then Dm T (↑d) y x_1 else 0) * z y * bb T x_1 x
    refine scg fun p hp => ?_
    --> p : ℕ;  hp : p < tn T
    --> ⊢ z p * pd (unit d) (bb T p) x = ∑ x_1 ∈ S, (if x_1 < tn T then Dm T (↑d) p x_1 else 0) * z p * bb T x_1 x
    simp only [ite_mul, zero_mul, ← sum_filter]
    --> ⊢ z p * pd (unit d) (bb T p) x = ∑ a ∈ S with a < tn T, Dm T (↑d) p a * z p * bb T a x
    rw [bb_pd r h hT d (by omega) (ok p hp), mul_sum]
    --> ⊢ ∑ i ∈ range (tn T), z p * (Dm T (↑d) p i * bb T i x) = ∑ a ∈ S with a < tn T, Dm T (↑d) p a * z p * bb T a x
    refine sum_congr ?_ fun _ _ => by ring
    --> ⊢ range (tn T) = {a ∈ S | a < tn T}
    ext i; simp [S]; /-> i : ℕ  ⊢ i < tn T → i < tn2 T ∧ tok T (↑d) i = 1 -/ exact fun hi => ⟨by omega, ok i hi⟩
  have b := J_sq _ |>.trans_eq (o.dist (fun i => J fun x => bb T i x * pd (unit d) U x) (pd_ct hU (unit d)))
  --> b : 0 ≤ (J fun x => pd (unit d) U x ^ 2) - ∑ i ∈ S, (J fun x => bb T i x * pd (unit d) U x) ^ 2 + ∑ i ∈ S, ((J fun x => bb T i x * pd (unit d) U x) - J fun x => bb T i x * pd (unit d) U x) ^ 2
  simp only [e, o.dist γ (pd_ct hU _), quad_sum, quad_sub, quad_mul, quad_outer]
  --> ⊢ ∑ x ∈ S, ((∑ i ∈ range (tN T), Gm T (↑d) x i * xv T U i) * ∑ i ∈ range (tN T), Gm T (↑d) x i * xv T U i - theta T * ((∑ i ∈ range (tN T), Hm T (↑d) x i * xv T U i) * ∑ i ∈ range (tN T), Hm T (↑d) x i * xv T U i)) + theta T * ((J fun x => pd (unit d) U x ^ 2) - ∑ i ∈ S, (J fun x => bb T i x * pd (unit d) U x) ^ 2 + ∑ i ∈ S, ((J fun x => bb T i x * pd (unit d) U x) - γ i) ^ 2) ≤ J fun x => pd (unit d) U x ^ 2
  simp only [Hm, ← sq, sub_mul, sum_sub_distrib, hγ]
  --> ⊢ ∑ x ∈ S, … ^ 2 - ∑ x ∈ S, theta T * (∑ x_1 ∈ range (tN T), Gm T (↑d) x x_1 * xv T U x_1 - γ x) ^ 2 + … ≤ J fun x => pd (unit d) U x ^ 2
  rw [← sum_sub_distrib, sum_congr rfl fun i hi => by rw [Gm_eq r h hT hU d (mS hi).1 (mS hi).2]]
  --> ⊢ ∑ i ∈ S, (… - theta T * …) + theta T * ((J fun x => pd (unit d) U x ^ 2) - ∑ i ∈ S, (J fun x => bb T i x * pd (unit d) U x) ^ 2 + ∑ i ∈ S, ((J fun x => bb T i x * pd (unit d) U x) - γ i) ^ 2) ≤ J fun x => pd (unit d) U x ^ 2
  rw [sum_sub_distrib, ← mul_sum]
  --> ⊢ ∑ x ∈ S, (J fun x_1 => bb T x x_1 * pd (unit d) U x_1) ^ 2 - theta T * … + theta T * ((J fun x => pd (unit d) U x ^ 2) - ∑ i ∈ S, (J fun x => bb T i x * pd (unit d) U x) ^ 2 + ∑ i ∈ S, ((J fun x => bb T i x * pd (unit d) U x) - γ i) ^ 2) ≤ J fun x => pd (unit d) U x ^ 2
  simp only [sub_self, zero_pow two_ne_zero, sum_const_zero] at b
  --> b : 0 ≤ (J fun x => pd (unit d) U x ^ 2) - ∑ i ∈ S, (J fun x => bb T i x * pd (unit d) U x) ^ 2 + 0
  nlinarith
end W
end
end

-- Module Geo
def Geo.Facts : Prop :=
  (∀ «B» : ℕ, «B» < (Numerics.«nc») → ((0 : ℕ) < (Numerics.«csz» «B»))) ∧
  (∀ «B» : ℕ, «B» < ((Numerics.«nc») + (1 : ℕ)) → (∀ «a» : ℕ, «a» < (2 : ℕ) → (∀ «b» : ℕ, «b» < (2 : ℕ) → (∀ «c» : ℕ, «c» < (2 : ℕ) → ((∑ «C» ∈ Finset.range ((Numerics.«nc») + (1 : ℕ)), ((if («C» = … (the rest restates the numerics in Lean)
section
noncomputable section
namespace W
open QM Numerics Finset Real
lemma un_pos : 0 < un := by unfold un; /-> ⊢ 0 < π / 1.8 / 8192 -/ positivity
lemma co_mono (d) : StrictMono (co d) := fun a b h => by have := un_pos; unfold co; /-> this : 0 < un  ⊢ org d + un * ↑a < org d + un * ↑b -/ gcongr
def nbox (a b : ℕ → ℕ) := cuboid (fun d => co d (a d)) (fun d => co d (b d))
lemma nbox_m (a b) : MeasurableSet (nbox a b) := measurableSet_cuboid
lemma cancel {ι} (S : Finset ι) (w : ι → ℝ) (l u : ι → ℕ → ℕ) (h : ∀ i d, l i d ≤ u i d)
    (H : ∀ i ∈ S, ∀ a < 2, ∀ b < 2, ∀ c < 2, ∑ j ∈ S, w j * (dl (l j 0) (u j 0) (sel a (l i 0) (u i 0)) *
      dl (l j 1) (u j 1) (sel b (l i 1) (u i 1)) * dl (l j 2) (u j 2) (sel c (l i 2) (u i 2))) = 0) (f : Space → ℝ) (x) :
    ∑ i ∈ S, w i * (nbox (l i) (u i)).indicator f x = 0 := by
  classical
  let M (d : ℕ) := range (S.sup (fun i => u i d) + 1)
  let φ (d : Fin 3) (q : ℕ) : ℝ := if co d q ≤ x d then 1 else 0
  have e (i) (hi : i ∈ S) : (nbox (l i) (u i)).indicator f x = (∏ d : Fin 3, ∑ q ∈ M d, dl (l i d) (u i d) q * φ d q) * f x := by
    have (d : Fin 3) : ∑ q ∈ M d, dl (l i d) (u i d) q * φ d q = if x d ∈ Set.Ico (co d (l i d)) (co d (u i d)) then 1 else 0 := by
      have a := le_sup (f := fun i => u i d) hi
      --> a : u i ↑d ≤ S.sup fun i => u i ↑d
      have b := h i d
      --> b : l i ↑d ≤ u i ↑d
      have c := (co_mono d).monotone b
      --> c : co (↑d) (l i ↑d) ≤ co (↑d) (u i ↑d)
      simp [dl, sub_mul, M, a, b.trans a]; simp only [φ]; /-> ⊢ ((if co (↑d) (l i ↑d) ≤ x.ofLp d then 1 else 0) - if co (↑d) (u i ↑d) ≤ x.ofLp d then 1 else 0) = if co (↑d) (l i ↑d) ≤ x.ofLp d ∧ x.ofLp d < co (↑d) (u i ↑d) then 1 else 0 -/ grind
    simp only [this, prod_boole, Set.indicator_apply, nbox, cuboid]; /-> ⊢ (if x ∈ {x | ∀ (k : Fin 3), x.ofLp k ∈ Set.Ico (co (↑k) (l i ↑k)) (co (↑k) (u i ↑k))} then f x else 0) = (if ∀ i_1 ∈ univ, x.ofLp i_1 ∈ Set.Ico (co (↑i_1) (l i ↑i_1)) (co (↑i_1) (u i ↑i_1)) then 1 else 0) * f x -/ simp
  rw [sum_congr rfl fun i hi => by rw [e i hi]]
  --> ⊢ ∑ i ∈ S, w i * ((∏ d, ∑ q ∈ M ↑d, dl (l i ↑d) (u i ↑d) q * φ d q) * f x) = 0
  simp only [prod_univ_sum, sum_mul, mul_sum, prod_mul_distrib]; rw [sum_comm]
  --> ⊢ ∑ y ∈ Fintype.piFinset fun i => M ↑i, ∑ x_1 ∈ S, w x_1 * (((∏ x, dl (l x_1 ↑x) (u x_1 ↑x) (y x)) * ∏ x, φ x (y x)) * f x) = 0
  refine sum_eq_zero fun q _ => ?_
  --> q : Fin 3 → ℕ;  x✝ : q ∈ Fintype.piFinset fun i => M ↑i
  --> ⊢ ∑ x_1 ∈ S, w x_1 * (((∏ x, dl (l x_1 ↑x) (u x_1 ↑x) (q x)) * ∏ x, φ x (q x)) * f x) = 0
  simp only [← mul_assoc, ← sum_mul]
  --> ⊢ ((∑ i ∈ S, w i * ∏ x, dl (l i ↑x) (u i ↑x) (q x)) * ∏ x, φ x (q x)) * f x = 0
  suffices ∑ i ∈ S, w i * ∏ d : Fin 3, dl (l i d) (u i d) (q d) = 0 by simp [this]
  by_contra c
  --> c : ¬∑ i ∈ S, w i * ∏ d, dl (l i ↑d) (u i ↑d) (q d) = 0  ⊢ False
  obtain ⟨i, hi, n⟩ := exists_ne_zero_of_sum_ne_zero c
  --> i : ι;  hi : i ∈ S;  n : w i * ∏ d, dl (l i ↑d) (u i ↑d) (q d) ≠ 0
  have (d : Fin 3) : ∃ a < 2, q d = sel a (l i d) (u i d) := by
    have := prod_ne_zero_iff.1 (right_ne_zero_of_mul n) d (mem_univ _)
    --> this : dl (l i ↑d) (u i ↑d) (q d) ≠ 0
    by_cases a : l i d = q d
    --> a : l i ↑d = q d
    · exact ⟨0, by omega, a.symm⟩
    --> a : ¬l i ↑d = q d
    · exact ⟨1, by omega, by simp [dl, a] at this; /-> this : u i ↑d = q d  ⊢ q d = sel 1 (l i ↑d) (u i ↑d) -/ exact this.symm⟩
  choose a ha hq using this
  --> a : Fin 3 → ℕ;  ha : ∀ (d : Fin 3), a d < 2;  hq : ∀ (d : Fin 3), q d = sel (a d) (l i ↑d) (u i ↑d)
  apply c; simp only [Fin.prod_univ_three, hq]; /-> ⊢ ∑ x ∈ S, w x * (dl (l x ↑0) (u x ↑0) (sel (a 0) (l i ↑0) (u i ↑0)) * dl (l x ↑1) (u x ↑1) (sel (a 1) (l i ↑1) (u i ↑1)) * dl (l x ↑2) (u x ↑2) (sel (a 2) (l i ↑2) (u i ↑2))) = 0 -/ exact H i hi _ (ha 0) _ (ha 1) _ (ha 2)
def cel (B) := nbox (blo B) (bhi B)
lemma cel_m (B) : MeasurableSet (cel B) := nbox_m _ _
def X (B : ℕ) (t : Space) : Space := pt (cen B) + rad B • t
def Xi (B : ℕ) (x : Space) : Space := (rad B)⁻¹ • (x - pt (cen B))
@[fun_prop] lemma X_cd (B) : ContDiff ℝ (⊤:ℕ∞) (X B) := by unfold X; /-> ⊢ ContDiff ℝ ↑⊤ fun t => pt (cen B) + rad B • t -/ fun_prop
@[fun_prop] lemma X_ct (B) : Continuous (X B) := by unfold X; /-> ⊢ Continuous fun t => pt (cen B) + rad B • t -/ fun_prop
@[fun_prop] lemma Xi_ct (B) : Continuous (Xi B) := by unfold Xi; /-> ⊢ Continuous fun x => (rad B)⁻¹ • (x - pt (cen B)) -/ fun_prop
lemma X_ap (B t) (d : Fin 3) : X B t d = cen B d + rad B * t d := by simp [X]
open Classical in
def cOf (x : Space) : ℕ := Nat.find (⟨nc, Or.inl rfl⟩ : ∃ B, B = nc ∨ x ∈ cel B)
lemma cOf_le (x) : cOf x ≤ nc := by classical exact Nat.find_le (Or.inl rfl)
lemma cOf_mem {x} (h : cOf x < nc) : x ∈ cel (cOf x) := by
  classical exact (Nat.find_spec (⟨nc, Or.inl rfl⟩ : ∃ B, B = nc ∨ x ∈ cel B)).resolve_left h.ne
@[fun_prop] lemma cOf_m : Measurable cOf := by
  classical exact measurable_find _ fun k => (MeasurableSet.const _).union (cel_m k)
lemma slow_c (F : ℕ → ℝ) : Slow fun x => F (cOf x) :=
  .of_bounded (measurable_from_nat.comp cOf_m) (∑ i ∈ range (nc+1), |F i|) fun x =>
    single_le_sum (f := fun i => |F i|) (fun _ _ => abs_nonneg _) (mem_range_succ_iff.2 (cOf_le x))
lemma cel_abs {B x} (hB : B < nc) (hx : x ∈ cel B) (d : Fin 3) : |x d - cen B d| ≤ rad B := by
  have := hx d
  --> this : x.ofLp d ∈ Set.Ico ((fun d => co (↑d) (blo B ↑d)) d) ((fun d => co (↑d) (bhi B ↑d)) d)
  simp [blo, bhi, hB.ne, cen, rad, co, abs_le] at this ⊢; /-> this : org ↑d + un * ↑(clo B ↑d) ≤ x.ofLp d ∧ x.ofLp d < org ↑d + un * (↑(clo B ↑d) + ↑(csz B))  ⊢ org ↑d + un * ↑(clo B ↑d) ≤ x.ofLp d ∧ x.ofLp d ≤ un * ↑(csz B) / 2 + (org ↑d + un * ↑(clo B ↑d) + un * ↑(csz B) / 2) -/ constructor <;> linarith [this.1, this.2]
def pw (F : ℕ → Space → ℝ) (x : Space) := ∑ B ∈ range nc, (cel B).indicator (fun x => F B (Xi B x)) x
lemma pw_rapid {F : ℕ → Space → ℝ} (hF : ∀ B, Continuous (F B)) : Rapid (pw F) := by
  have R (B) : Rapid ((cel B).indicator fun x => F B (Xi B x)) := by
    refine ⟨((hF B).comp (Xi_ct B)).measurable.indicator (cel_m B), fun n => ?_⟩
    --> n : ℕ  ⊢ ∃ C, ∀ (x : Space), (1 + ‖x‖) ^ n * |(cel B).indicator (fun x => F B (Xi B x)) x| ≤ C
    obtain ⟨K, k, s⟩ : ∃ K, IsCompact K ∧ cel B ⊆ K := cub_cpt _ _
    obtain ⟨C, hC⟩ := k.exists_bound_of_continuousOn (f := fun x => (1+‖x‖)^n * |F B (Xi B x)|) (by fun_prop)
    --> C : ℝ;  hC : ∀ x ∈ K, ‖(1 + ‖x‖) ^ n * |F B (Xi B x)|‖ ≤ C
    refine ⟨|C|, fun x => ?_⟩
    --> x : Space  ⊢ (1 + ‖x‖) ^ n * |(cel B).indicator (fun x => F B (Xi B x)) x| ≤ |C|
    by_cases m : x ∈ cel B
    --> m : x ∈ cel B
    · rw [Set.indicator_of_mem m]; /-> ⊢ (1 + ‖x‖) ^ n * |F B (Xi B x)| ≤ |C| -/ exact (le_abs_self _).trans ((hC x (s m)).trans (le_abs_self _))
    --> m : x ∉ cel B
    · simp [m]
  exact Rapid.sum _ fun B _ => R B
section
variable (h : Geo.Facts) {B : ℕ} {x : Space} {f : Space → ℝ}
include h
lemma rad_pos (hB : B < nc) : 0 < rad B := by have := h.1 B hB; have := un_pos; unfold rad; /-> this✝ : 0 < csz B;  this : 0 < un  ⊢ 0 < un * ↑(csz B) / 2 -/ positivity
lemma tile (f : Space → ℝ) (x) : ∑ B ∈ range nc, (cel B).indicator f x = (cel nc).indicator f x := by
  have := cancel (range (nc+1)) (fun C => if C = nc then -1 else 1) blo bhi (fun i d => by unfold blo bhi; /-> i d : ℕ  ⊢ (if i = nc then 0 else clo i d) ≤ if i = nc then if d = 2 then 131072 else 98304 else clo i d + csz i -/ split_ifs <;> omega)
    (fun i hi => h.2.1 i (mem_range.1 hi)) f x
  --> this : ∑ i ∈ range (nc + 1), (if i = nc then -1 else 1) * (nbox (blo i) (bhi i)).indicator f x = 0
  rw [sum_range_succ, scg fun i hi => by rw [if_neg hi.ne, one_mul]] at this
  --> this : ∑ i ∈ range nc, … + (if nc = nc then -1 else 1) * (nbox (blo nc) (bhi nc)).indicator f x = 0
  simp at this; unfold cel; /-> this : ∑ i ∈ range nc, (nbox (blo i) (bhi i)).indicator f x + -(nbox (blo nc) (bhi nc)).indicator f x = 0  ⊢ ∑ B ∈ range nc, (nbox (blo B) (bhi B)).indicator f x = (nbox (blo nc) (bhi nc)).indicator f x -/ linarith
lemma cOf_eq (hB : B < nc) (hx : x ∈ cel B) : cOf x = B := by
  have l : cOf x < nc := lt_of_le_of_lt (by classical exact Nat.find_le (Or.inr hx)) hB
  by_contra c
  --> c : ¬cOf x = B  ⊢ False
  have := add_le_sum (f := fun B => (cel B).indicator (fun _ => (1:ℝ)) x) (fun _ _ => Set.indicator_nonneg (by simp) _) (mem_range.2 l) (mem_range.2 hB) c
  --> this : (cel (cOf x)).indicator (fun x => 1) x + (cel B).indicator (fun x => 1) x ≤ ∑ k ∈ range nc, (cel k).indicator (fun x => 1) x
  rw [tile h] at this
  --> this : (cel (cOf x)).indicator (fun x => 1) x + (cel B).indicator (fun x => 1) x ≤ (cel nc).indicator (fun x => 1) x
  by_cases m : x ∈ cel nc <;> norm_num [m, hx, cOf_mem l] at this
lemma cOf_out (hx : x ∉ cel nc) : cOf x = nc := by
  refine (cOf_le x).eq_of_not_lt fun l => ?_
  --> l : cOf x < nc  ⊢ False
  have := single_le_sum (f := fun B => (cel B).indicator (fun _ => (1:ℝ)) x) (fun _ _ => Set.indicator_nonneg (by simp) _) (mem_range.2 l)
  --> this : (cel (cOf x)).indicator (fun x => 1) x ≤ ∑ x_1 ∈ range nc, (cel x_1).indicator (fun x => 1) x
  rw [tile h] at this; /-> this : (cel (cOf x)).indicator (fun x => 1) x ≤ (cel nc).indicator (fun x => 1) x -/ norm_num [hx, cOf_mem l] at this
lemma isplit (hf : Integrable f) : ∫ x, f x = ∑ B ∈ range nc, (∫ x in cel B, f x) + ∫ x in (cel nc)ᶜ, f x := by
  rw [← integral_add_compl (cel_m nc) hf]; congr 1
  --> ⊢ ∫ (x : Space) in cel nc, f x ∂volume = ∑ B ∈ range nc, ∫ (x : Space) in cel B, f x
  simp only [← integral_indicator (cel_m _), ← tile h]
  --> ⊢ ∫ (x : Space), ∑ B ∈ range nc, (cel B).indicator f x ∂volume = ∑ x ∈ range nc, ∫ (x_1 : Space), (cel x).indicator f x_1 ∂volume
  exact integral_finsetSum _ fun B _ => hf.indicator (cel_m B)
lemma icel (hB : B < nc) (hf : Continuous f) : ∫ x in cel B, f x = rad B ^ 3 * J fun t => f (X B t) := by
  rw [cel, nbox, chg _ _ (fun d => co_mono d (by simp [blo, bhi, hB.ne, h.1 B hB])) hf]
  --> ⊢ ((∏ k, (co (↑k) (bhi B ↑k) - co (↑k) (blo B ↑k)) / 2) * J fun t => f (aff (fun k => (co (↑k) (blo B ↑k) + co (↑k) (bhi B ↑k)) / 2) (fun k => (co (↑k) (bhi B ↑k) - co (↑k) (blo B ↑k)) / 2) t)) = rad B ^ 3 * J fun t => f (X B t)
  congr 1
  --> ⊢ ∏ k, (co (↑k) (bhi B ↑k) - co (↑k) (blo B ↑k)) / 2 = rad B ^ 3
  · simp [Fin.prod_univ_three, blo, bhi, hB.ne, co, rad]; /-> ⊢ (un * (↑(clo B 0) + ↑(csz B)) - un * ↑(clo B 0)) * (un * (↑(clo B 1) + ↑(csz B)) - un * ↑(clo B 1)) * (un * (↑(clo B 2) + ↑(csz B)) - un * ↑(clo B 2)) / 2 ^ 3 = (un * ↑(csz B) / 2) ^ 3 -/ ring
  --> ⊢ (J …) = J fun t => f (X B t)
  · refine J_cg fun t => congrArg f ?_
    --> t : Space  ⊢ aff … … t = X B t
    ext d; simp [aff, X_ap, blo, bhi, hB.ne, co, rad, cen]; /-> d : Fin 3  ⊢ (org ↑d + un * ↑(clo B ↑d) + (org ↑d + un * (↑(clo B ↑d) + ↑(csz B)))) / 2 + (un * (↑(clo B ↑d) + ↑(csz B)) - un * ↑(clo B ↑d)) / 2 * t.ofLp d = org ↑d + un * ↑(clo B ↑d) + un * ↑(csz B) / 2 + un * ↑(csz B) / 2 * t.ofLp d -/ ring
lemma Xi_X (hB : B < nc) (t) : Xi B (X B t) = t := by simp [Xi, X, (rad_pos h hB).ne']
lemma pw_eq (F) (hB : B < nc) (hx : x ∈ cel B) : pw F x = F B (Xi B x) := by
  rw [pw, sum_eq_single_of_mem B (mem_range.2 hB), Set.indicator_of_mem hx]
  --> ⊢ ∀ b ∈ range nc, b ≠ B → (cel b).indicator (fun x => F b (Xi b x)) x = 0
  exact fun C hC n => Set.indicator_of_notMem (fun m => n ((cOf_eq h (mem_range.1 hC) m).symm.trans (cOf_eq h hB hx))) _
lemma ipw {F : ℕ → Space → ℝ} (hF : ∀ B, Continuous (F B)) (G : ℕ → Space → ℝ) (hG : ∀ B, Continuous (G B))
    (e : ∀ B < nc, ∀ x ∈ cel B, f x = G B x) : ∫ x, pw F x * f x = ∑ B ∈ range nc, rad B ^ 3 * J fun t => F B t * G B (X B t) := by
  trans ∫ x, ∑ B ∈ range nc, (cel B).indicator (fun x => F B (Xi B x) * G B x) x
  --> ⊢ ∫ (x : Space), pw F x * f x = ∫ (x : Space), ∑ B ∈ range nc, (cel B).indicator (fun x => F B (Xi B x) * G B x) x
  · congr 1; ext x; rw [pw, sum_mul]; refine scg fun B hB => ?_
    --> x : Space;  B : ℕ;  hB : B < nc
    --> ⊢ (cel B).indicator (fun x => F B (Xi B x)) x * f x = (cel B).indicator (fun x => F B (Xi B x) * G B x) x
    by_cases m : x ∈ cel B <;> simp [m, e B hB x]
  --> ⊢ ∫ (x : Space), ∑ B ∈ range nc, (cel B).indicator (fun x => F B (Xi B x) * G B x) x = …
  rw [integral_finsetSum _ fun B _ => IntegrableOn.integrable_indicator (s := cel B) (cint (by fun_prop)) (cel_m B)]
  --> ⊢ ∑ i ∈ range nc, ∫ (a : Space), (cel i).indicator (fun x => F i (Xi i x) * G i x) a = …
  refine scg fun B hB => ?_
  --> B : ℕ;  hB : B < nc  ⊢ ∫ (a : Space), (cel B).indicator (fun x => F B (Xi B x) * G B x) a = …
  rw [integral_indicator (cel_m B), icel h hB (by fun_prop)]; /-> ⊢ (rad B ^ 3 * J fun t => F B (Xi B (X B t)) * G B (X B t)) = rad B ^ 3 * J fun t => F B t * G B (X B t) -/ simp only [Xi_X h hB]
lemma fcancel {m} (hm : m < nM) (n : mn m ≠ 0) (hf : Continuous f) :
    ∑ B ∈ range nc, ∑ g ∈ range 6, (if ms B g = m then sg (g%2) * (rad B ^ 2 * J fun t => f (X B (upd (Fin.ofNat 3 (g/2)) (sg (g%2)) t))) else 0) = 0 := by
  let F (x) := f (upd (Fin.ofNat 3 (md m)) (co (md m) (mpos m)) x)
  have cF : Continuous F := by fun_prop
  have := cancel ((range nc ×ˢ range 6).filter fun i => ms i.1 i.2 = m) (fun i => sg (i.2%2)) (fun i => flo m i.1) (fun i => fhi m i.1)
    (fun i d => by unfold flo fhi; split_ifs <;> omega) (fun i hi => by
      --> i : ℕ × ℕ;  hi : i ∈ {i ∈ range nc ×ˢ range 6 | ms i.1 i.2 = m}
      --> ⊢ ∀ a < 2, ∀ b < 2, ∀ c < 2, ∑ j ∈ range nc ×ˢ range 6 with ms j.1 j.2 = m, sg (j.2 % 2) * (dl (flo m j.1 0) (fhi m j.1 0) (sel a (flo m i.1 0) (fhi m i.1 0)) * dl (flo m j.1 1) (fhi m j.1 1) (sel b (flo m i.1 1) (fhi m i.1 1)) * dl (flo m j.1 2) (fhi m j.1 2) (sel c (flo m i.1 2) (fhi m i.1 2))) = 0
      simp only [sum_filter, sum_product]; simp at hi
      --> hi : (i.1 < nc ∧ i.2 < 6) ∧ ms i.1 i.2 = m
      --> ⊢ ∀ a < 2, ∀ b < 2, ∀ c < 2, (∑ x ∈ range nc, ∑ x_1 ∈ range 6, if ms x x_1 = m then sg (x_1 % 2) * (dl (flo m x 0) (fhi m x 0) (sel a (flo m i.1 0) (fhi m i.1 0)) * dl (flo m x 1) (fhi m x 1) (sel b (flo m i.1 1) (fhi m i.1 1)) * dl (flo m x 2) (fhi m x 2) (sel c (flo m i.1 2) (fhi m i.1 2))) else 0) = 0
      exact ((h.2.2.2.1 m hm _ hi.1.1 _ hi.1.2).resolve_left n).resolve_left (by simp [hi.2])) F
  --> this : ∀ (x : Space), ∑ i ∈ range nc ×ˢ range 6 with ms i.1 i.2 = m, sg (i.2 % 2) * (nbox (flo m i.1) (fhi m i.1)).indicator F x = 0
  have := congrArg (fun g : Space → ℝ => ∫ x, g x) (funext this)
  --> this : ∫ (x : Space), … = ∫ (x : Space), 0
  rw [integral_finsetSum _ fun i _ => (IntegrableOn.integrable_indicator (s := nbox _ _) (cint cF) (nbox_m _ _)).const_mul _] at this
  --> this : ∑ i ∈ range nc ×ˢ range 6 with ms i.1 i.2 = m, ∫ (a : Space), sg (i.2 % 2) * … F a = ∫ (x : Space), 0
  simp only [sum_filter, sum_product, integral_const_mul, integral_indicator (nbox_m _ _), integral_zero] at this
  --> this : (∑ x ∈ range nc, ∑ x_1 ∈ range 6, if ms x x_1 = m then sg (x_1 % 2) * ∫ (x : Space) in nbox (flo m x) (fhi m x), F x ∂volume else 0) = 0
  refine (mul_eq_zero_iff_left (half_pos un_pos).ne').1 (Eq.trans ?_ this)
  --> ⊢ (un / 2 * ∑ B ∈ range nc, …) = ∑ x ∈ range nc, ∑ x_1 ∈ range 6, if ms x x_1 = m then sg (x_1 % 2) * ∫ (x : Space) in nbox (flo m x) (fhi m x), F x ∂volume else 0
  simp only [mul_sum]; refine scg fun B hB => scg fun g hg => ?_
  --> B : ℕ;  hB : B < nc;  g : ℕ;  hg : g < 6
  --> ⊢ (un / 2 * …) = if ms B g = m then sg (g % 2) * ∫ (x : Space) in nbox (flo m B) (fhi m B), F x ∂volume else 0
  split_ifs with e; swap; /-> e : ¬ms B g = m  ⊢ un / 2 * 0 = 0 -/ simp
  --> e : ms B g = m  ⊢ un / 2 * (sg (g % 2) * …) = …
  obtain ⟨a, b⟩ := (h.2.2.1 B hB g hg).2.resolve_left (e ▸ n)
  --> a : md (ms B g) = g / 2;  b : mpos (ms B g) = clo B (g / 2) + g % 2 * csz B
  rw [e] at a b
  --> a : md m = g / 2;  b : mpos m = clo B (g / 2) + g % 2 * csz B
  have l : g/2 < 3 := by omega
  rw [nbox, chg _ _ (fun d => co_mono d (by have := h.1 B hB; unfold flo fhi; split_ifs <;> omega)) cF, mul_left_comm, ← mul_assoc (un/2)]
  --> ⊢ sg (g % 2) * (un / 2 * rad B ^ 2 * …) = sg (g % 2) * ((∏ k, (co (↑k) (fhi m B ↑k) - co (↑k) (flo m B ↑k)) / 2) * J fun t => F (aff (fun k => (co (↑k) (flo m B ↑k) + co (↑k) (fhi m B ↑k)) / 2) (fun k => (co (↑k) (fhi m B ↑k) - co (↑k) (flo m B ↑k)) / 2) t))
  congr 2
  --> ⊢ un / 2 * rad B ^ 2 = ∏ k, (co (↑k) (fhi m B ↑k) - co (↑k) (flo m B ↑k)) / 2
  · simp only [Fin.prod_univ_three, flo, fhi, a]
    --> ⊢ un / 2 * rad B ^ 2 = (co (↑0) (if ↑0 = g / 2 then 1 else clo B ↑0 + csz B) - co (↑0) (if ↑0 = g / 2 then 0 else clo B ↑0)) / 2 * ((co (↑1) (if ↑1 = g / 2 then 1 else clo B ↑1 + csz B) - co (↑1) (if ↑1 = g / 2 then 0 else clo B ↑1)) / 2) * ((co (↑2) (if ↑2 = g / 2 then 1 else clo B ↑2 + csz B) - co (↑2) (if ↑2 = g / 2 then 0 else clo B ↑2)) / 2)
    interval_cases g/2 <;> simp [co, rad] <;> ring
  --> ⊢ (J fun t => f (X B (upd (Fin.ofNat 3 (g / 2)) (sg (g % 2)) t))) = J fun t => F (aff (fun k => (co (↑k) (flo m B ↑k) + co (↑k) (fhi m B ↑k)) / 2) (fun k => (co (↑k) (fhi m B ↑k) - co (↑k) (flo m B ↑k)) / 2) t)
  · refine J_cg fun t => congrArg f ?_
    --> t : Space  ⊢ X B … = upd (Fin.ofNat 3 (md m)) (co (md m) (mpos m)) …
    ext d
    --> d : Fin 3  ⊢ (X B …).ofLp d = (upd (Fin.ofNat 3 (md m)) (co (md m) (mpos m)) …).ofLp d
    have : d = Fin.ofNat 3 (g/2) ↔ d.val = g/2 := by simp [Fin.ext_iff, Nat.mod_eq_of_lt l]
    simp only [X_ap, upd_ap, a, b, this, aff, flo, fhi]
    --> ⊢ (cen B ↑d + rad B * if ↑d = g / 2 then sg (g % 2) else t.ofLp d) = if ↑d = g / 2 then co (g / 2) (clo B (g / 2) + g % 2 * csz B) else (co (↑d) (if ↑d = g / 2 then 0 else clo B ↑d) + co (↑d) (if ↑d = g / 2 then 1 else clo B ↑d + csz B)) / 2 + (co (↑d) (if ↑d = g / 2 then 1 else clo B ↑d + csz B) - co (↑d) (if ↑d = g / 2 then 0 else clo B ↑d)) / 2 * t.ofLp d
    split_ifs with c
    --> c : ↑d = g / 2  ⊢ cen B ↑d + rad B * sg (g % 2) = co (g / 2) (clo B (g / 2) + g % 2 * csz B)
    · rcases Nat.mod_two_eq_zero_or_one g with k | k <;> simp [k, sg, c, cen, co, rad]; /-> k : g % 2 = 1  ⊢ org (g / 2) + un * ↑(clo B (g / 2)) + un * ↑(csz B) / 2 + un * ↑(csz B) / 2 = org (g / 2) + un * (↑(clo B (g / 2)) + ↑(csz B)) -/ ring
    --> c : ¬↑d = g / 2
    --> ⊢ cen B ↑d + rad B * t.ofLp d = (co (↑d) (clo B ↑d) + co (↑d) (clo B ↑d + csz B)) / 2 + (co (↑d) (clo B ↑d + csz B) - co (↑d) (clo B ↑d)) / 2 * t.ofLp d
    · simp [cen, co, rad]; /-> ⊢ org ↑d + un * ↑(clo B ↑d) + un * ↑(csz B) / 2 + un * ↑(csz B) / 2 * t.ofLp d = (org ↑d + un * ↑(clo B ↑d) + (org ↑d + un * (↑(clo B ↑d) + ↑(csz B)))) / 2 + (un * (↑(clo B ↑d) + ↑(csz B)) - un * ↑(clo B ↑d)) / 2 * t.ofLp d -/ ring
end
end W
end
end

-- Module Apx
def Apx.Facts : Prop :=
  (∀ «g» : ℕ, «g» < (Numerics.«ng») → ((0 : ℝ) < (Numerics.«ga» «g»))) ∧
  (∀ «B» : ℕ, «B» < (Numerics.«nc») → (∀ «d» : ℕ, «d» < (3 : ℕ) → (((Numerics.«iD» (Numerics.«iv» «B» «d»)) = «d») ∧ (((Numerics.«clo» (Numerics.«iB» (Numerics.«iv» «B» «d»)) «d») = (Numerics.«clo» «B» … (the rest restates the numerics in Lean)
section
noncomputable section
namespace W
open QM Numerics Finset Real
def po (p : ℕ → ℝ) (t : ℝ) := ∑ k ∈ range 13, p k * t ^ k
@[fun_prop] lemma po_ct (p) : Continuous (po p) := by unfold po; /-> ⊢ Continuous fun t => ∑ k ∈ range 13, p k * t ^ k -/ fun_prop
lemma samp0 {f f' f'' : ℝ → ℝ} {M e t : ℝ} {N : ℕ} (hN : 0 < N) (h1 : ∀ t, HasDerivAt f (f' t) t) (h2 : ∀ t, HasDerivAt f' (f'' t) t)
    (hM : ∀ t, |t| ≤ 1 → |f'' t| ≤ M) (he : ∀ i < N+1, |f (2*(i:ℝ)/N-1)| ≤ e) (ht : |t| ≤ 1) : |f t| ≤ e + M*(2/N)^2/8 := by
  have n : (0:ℝ) < N := by positivity
  obtain ⟨i, hi, m⟩ := exists_mesh_cell (x := t) (fun i => 2*(i:ℝ)/N-1) hN (by norm_num [n.ne']; /-> ⊢ -1 ≤ t ∧ t ≤ 1 -/ exact abs_le.1 ht)
  --> i : ℕ;  hi : i < N;  m : t ∈ Set.Icc (2 * ↑i / ↑N - 1) (2 * ↑(i + 1) / ↑N - 1)
  have M0 := (abs_nonneg _).trans (hM t ht)
  --> M0 : 0 ≤ M
  have s (x) (hx : x ∈ Set.Icc (2*(i:ℝ)/N-1) (2*((i+1:ℕ):ℝ)/N-1)) := abs_le.1 (hM x (by
    --> x : ℝ;  hx : x ∈ Set.Icc (2 * ↑i / ↑N - 1) (2 * ↑(i + 1) / ↑N - 1)  ⊢ |x| ≤ 1
    have : 0 ≤ 2*(i:ℝ)/N := by positivity
    have : 2*((i+1:ℕ):ℝ)/N ≤ 2 := by rw [div_le_iff₀ n]; gcongr; /-> ⊢ i + 1 ≤ N -/ exact hi
    exact abs_le.2 ⟨by linarith [hx.1], by linarith [hx.2]⟩))
  --> s : ∀ x ∈ Set.Icc (2 * ↑i / ↑N - 1) (2 * ↑(i + 1) / ↑N - 1), -M ≤ f'' x ∧ f'' x ≤ M
  have a := min_ends_sub_le (fun x hx => ⟨h1 x, h2 x, (s x hx).2⟩) M0 m
  --> a : min (f (2 * ↑i / ↑N - 1)) (f (2 * ↑(i + 1) / ↑N - 1)) - M * (2 * ↑(i + 1) / ↑N - 1 - (2 * ↑i / ↑N - 1)) ^ 2 / 8 ≤ f t
  have b := min_ends_sub_le (fun x hx => ⟨(h1 x).fun_neg, (h2 x).fun_neg, neg_le.1 (s x hx).1⟩) M0 m
  --> b : min (-f (2 * ↑i / ↑N - 1)) (-f (2 * ↑(i + 1) / ↑N - 1)) - M * (2 * ↑(i + 1) / ↑N - 1 - (2 * ↑i / ↑N - 1)) ^ 2 / 8 ≤ -f t
  rw [show 2*((i+1:ℕ):ℝ)/N-1 - (2*(i:ℝ)/N-1) = 2/N by push_cast; ring] at a b
  --> a : min (f (2 * ↑i / ↑N - 1)) (f (2 * ↑(i + 1) / ↑N - 1)) - M * (2 / ↑N) ^ 2 / 8 ≤ f t
  --> b : min (-f (2 * ↑i / ↑N - 1)) (-f (2 * ↑(i + 1) / ↑N - 1)) - M * (2 / ↑N) ^ 2 / 8 ≤ -f t
  have c := abs_le.1 (he i (by omega)); have d := abs_le.1 (he (i+1) (by omega))
  --> c : -e ≤ f (2 * ↑i / ↑N - 1) ∧ f (2 * ↑i / ↑N - 1) ≤ e
  --> d : -e ≤ f (2 * ↑(i + 1) / ↑N - 1) ∧ f (2 * ↑(i + 1) / ↑N - 1) ≤ e
  exact abs_le.2 ⟨by linarith [le_min c.1 d.1], by linarith [le_min (neg_le_neg c.2) (neg_le_neg d.2)]⟩
lemma samp {f f' f'' : ℝ → ℝ} {M e t : ℝ} {N : ℕ} (p) (hN : 0 < N) (h1 : ∀ t, HasDerivAt f (f' t) t) (h2 : ∀ t, HasDerivAt f' (f'' t) t)
    (hM : ∀ t, |t| ≤ 1 → |f'' t| ≤ M) (he : ∀ i < N+1, |f (2*(i:ℝ)/N-1) - po p (2*(i:ℝ)/N-1)| ≤ e) (ht : |t| ≤ 1) :
    |f t - po p t| ≤ e + (M + ∑ k ∈ range 13, |p k| * (k * (k-1:ℕ)))*(2/N)^2/8 := by
  refine samp0 (f := fun t => f t - po p t) hN (fun t => (h1 t).fun_sub (HasDerivAt.fun_sum fun k _ => (hasDerivAt_pow k t).const_mul (p k)))
    (fun t => (h2 t).fun_sub (HasDerivAt.fun_sum fun k _ => ((hasDerivAt_pow (k-1) t).const_mul _).const_mul (p k))) (fun t ht => ?_) he ht
  --> ht✝ : |t✝| ≤ 1  ⊢ |f'' t - ∑ i ∈ range 13, p i * (↑i * (↑(i - 1) * t ^ (i - 1 - 1)))| ≤ M + …
  refine (abs_sub _ _).trans (add_le_add (hM t ht) ((abs_sum_le_sum_abs _ _).trans (sle fun k _ => ?_)))
  --> k : ℕ;  x✝ : k < 13  ⊢ |p k * (↑k * (↑(k - 1) * t ^ (k - 1 - 1)))| ≤ |p k| * (↑k * ↑(k - 1))
  simp only [abs_mul, abs_pow, Nat.abs_cast]; grw [ht]; /-> ⊢ |p k| * (↑k * (↑(k - 1) * 1 ^ (k - 1 - 1))) ≤ |p k| * (↑k * ↑(k - 1)) -/ simp
lemma gmax_le (I g n : ℕ) : ∀ i < n, gdev I g (2*(i:ℝ)/gN I g-1) ≤ gmax I g n := by
  induction n with
  --> ⊢ ∀ i < 0, gdev I g (2 * ↑i / ↑(gN I g) - 1) ≤ gmax I g 0
  | zero => simp
  | succ n ih =>
    --> ih : ∀ i < n, gdev I g (2 * ↑i / ↑(gN I g) - 1) ≤ gmax I g n
    --> ⊢ ∀ i < n + 1, gdev I g (2 * ↑i / ↑(gN I g) - 1) ≤ gmax I g (n + 1)
    intro i hi; rw [gmax, if_neg (by omega)]
    --> i : ℕ;  hi : i < n + 1
    --> ⊢ gdev I g (2 * ↑i / ↑(gN I g) - 1) ≤ max (gmax I g (n + 1 - 1)) (gdev I g (2 * ↑(n + 1 - 1) / ↑(gN I g) - 1))
    rcases Nat.lt_succ_iff_lt_or_eq.1 hi with h | rfl
    --> h : i < n
    exacts [le_max_of_le_left (ih i h), le_max_right _ _]
lemma apx1 {I g} (ha : 0 < ga g) (hr : 0 < rad (iB I)) {t} (ht : |t| ≤ 1) :
    gl I g ≤ gf (ga g) (gb I g) (rad (iB I)) t ∧ gf (ga g) (gb I g) (rad (iB I)) t ≤ gm I g ∧
    |gf (ga g) (gb I g) (rad (iB I)) t - po (pc I g) t| ≤ ger I g := by
  have rt (t) (ht : |t| ≤ 1) : |rad (iB I) * t| ≤ rad (iB I) := by rw [abs_mul, abs_of_pos hr]; /-> ⊢ rad (iB I) * |t| ≤ rad (iB I) -/ nlinarith
  have u (t) (ht : |t| ≤ 1) : (gb I g + rad (iB I) * t)^2 ≤ (|gb I g| + rad (iB I))^2 := by
    rw [← sq_abs]; gcongr; /-> ⊢ |gb I g + rad (iB I) * t| ≤ |gb I g| + rad (iB I) -/ linarith [abs_add_le (gb I g) (rad (iB I) * t), rt t ht]
  have m (t) (ht : |t| ≤ 1) : gf (ga g) (gb I g) (rad (iB I)) t ≤ gm I g := by
    rw [gf, gm, exp_le_exp, neg_mul, neg_le_neg_iff, ← sq_abs (_ + _)]
    --> ⊢ min 200 (ga g * max 0 (|gb I g| - rad (iB I)) ^ 2) ≤ ga g * |gb I g + rad (iB I) * t| ^ 2
    refine min_le_of_right_le ?_
    --> ⊢ ga g * max 0 (|gb I g| - rad (iB I)) ^ 2 ≤ ga g * |gb I g + rad (iB I) * t| ^ 2
    gcongr; have := rt t ht; /-> this : |rad (iB I) * t| ≤ rad (iB I)  ⊢ max 0 (|gb I g| - rad (iB I)) ≤ |gb I g + rad (iB I) * t| -/ grind
  refine ⟨exp_le_exp.2 (by nlinarith [u t ht]), m t ht, ?_⟩
  --> ⊢ |gf (ga g) (gb I g) (rad (iB I)) t - po (pc I g) t| ≤ ger I g
  rw [ger]; split_ifs with n
  --> n : gN I g = 0  ⊢ |gf (ga g) (gb I g) (rad (iB I)) t - po (pc I g) t| ≤ gm I g
  · simpa [po, pc, n, gf] using m t ht
  --> n : ¬gN I g = 0
  --> ⊢ … ≤ gmax I g (gN I g + 1) + (ga g * rad (iB I) ^ 2 * (2 + 4 * ga g * (|gb I g| + rad (iB I)) ^ 2) * gm I g + ∑ k ∈ range 13, |pc I g k| * (↑k * ↑(k - 1))) * (2 / ↑(gN I g)) ^ 2 / 8
  have l (t) := ((hasDerivAt_id' t).const_mul (rad (iB I))).const_add (gb I g)
  --> l : ∀ (t : ℝ), HasDerivAt (fun x => gb I g + rad (iB I) * x) (rad (iB I) * 1) t
  have d (t) : HasDerivAt (gf (ga g) (gb I g) (rad (iB I))) (-2*ga g*rad (iB I)*(gb I g + rad (iB I) * t) * gf (ga g) (gb I g) (rad (iB I)) t) t :=
    (((l t).fun_pow 2).const_mul (-ga g)).exp.congr_deriv (by simp [gf]; /-> ht : |t✝| ≤ 1  ⊢ rexp (-(ga g * (gb I g + rad (iB I) * t) ^ 2)) * (ga g * (2 * (gb I g + rad (iB I) * t) * rad (iB I))) = 2 * ga g * rad (iB I) * (gb I g + rad (iB I) * t) * rexp (-(ga g * (gb I g + rad (iB I) * t) ^ 2)) -/ ring)
  refine samp _ (by omega) d (f'' := fun t => ga g * rad (iB I)^2 * (-2+4*ga g*(gb I g + rad (iB I) * t)^2) * gf (ga g) (gb I g) (rad (iB I)) t)
    (fun t => (((l t).const_mul _).fun_mul (d t)).congr_deriv (by ring)) (fun t ht => ?_) (fun i hi => le_of_eq_of_le ?_ (gmax_le I g _ i hi)) ht
  --> ht✝ : |t✝| ≤ 1
  --> ⊢ |ga g * rad (iB I) ^ 2 * (-2 + 4 * ga g * (gb I g + rad (iB I) * t) ^ 2) * gf (ga g) (gb I g) (rad (iB I)) t| ≤ …
  · rw [abs_mul, abs_mul, abs_of_pos (show 0 < ga g * rad (iB I)^2 by positivity)]
    --> ⊢ ga g * rad (iB I) ^ 2 * |-2 + …| * |gf (ga g) (gb I g) (rad (iB I)) t| ≤ …
    gcongr
    --> ⊢ |-2 + 4 * ga g * (gb I g + rad (iB I) * t) ^ 2| ≤ 2 + 4 * ga g * (|gb I g| + rad (iB I)) ^ 2
    · have := u t ht; have := sq_nonneg (gb I g + rad (iB I) * t); /-> this✝ : (gb I g + rad (iB I) * t) ^ 2 ≤ (|gb I g| + rad (iB I)) ^ 2;  this : 0 ≤ (gb I g + rad (iB I) * t) ^ 2 -/ exact abs_le.2 ⟨by nlinarith, by nlinarith⟩
    --> ⊢ |gf (ga g) (gb I g) (rad (iB I)) t| ≤ gm I g
    · simpa [gf] using m t ht
  --> i : ℕ;  hi : i < gN I g + 1
  --> ⊢ |gf (ga g) (gb I g) (rad (iB I)) (2 * ↑i / ↑(gN I g) - 1) - po (pc I g) (2 * ↑i / ↑(gN I g) - 1)| = gdev I g (2 * ↑i / ↑(gN I g) - 1)
  · generalize 2*(i:ℝ)/gN I g-1 = t
    --> ht : |t✝| ≤ 1  ⊢ |gf (ga g) (gb I g) (rad (iB I)) t - po (pc I g) t| = gdev I g t
    rw [gdev]; congr 2; simp only [po, sum_range_succ, sum_range_zero]; ring
def GG (g : ℕ) (x : Space) := exp (-ga g * ‖x - pt (cX (gC g))‖^2)
@[fun_prop] lemma GG_ct (g) : Continuous (GG g) := by unfold GG; /-> ⊢ Continuous fun x => rexp (-ga g * ‖x - pt (cX (gC g))‖ ^ 2) -/ fun_prop
lemma GG_rapid {g} (h : 0 < ga g) : Rapid (GG g) := by unfold GG; /-> ⊢ Rapid fun x => rexp (-ga g * ‖x - pt (cX (gC g))‖ ^ 2) -/ fun_prop (disch := assumption)
def PP (B g : ℕ) (t : Space) := po (pc (iv B 0) g) (t 0) * po (pc (iv B 1) g) (t 1) * po (pc (iv B 2) g) (t 2)
@[fun_prop] lemma PP_ct (B g) : Continuous (PP B g) := by unfold PP; /-> ⊢ Continuous fun t => po (pc (iv B 0) g) (t.ofLp 0) * po (pc (iv B 1) g) (t.ofLp 1) * po (pc (iv B 2) g) (t.ofLp 2) -/ fun_prop
lemma merr {a b p q M N e f : ℝ} (ha : 0 ≤ a) (hb : 0 ≤ b) (hM : a ≤ M) (hN : b ≤ N) (he : |a-p| ≤ e) (hf : |b-q| ≤ f) :
    |a*b-p*q| ≤ (M+e)*(N+f)-M*N := by
  rw [show a*b-p*q = a*(b-q)+b*(a-p)-(a-p)*(b-q) by ring]
  --> ⊢ |a * (b - q) + b * (a - p) - (a - p) * (b - q)| ≤ (M + e) * (N + f) - M * N
  have := (abs_nonneg _).trans he; have := (abs_nonneg _).trans hf
  --> this✝ : 0 ≤ e;  this : 0 ≤ f
  grw [abs_sub, abs_add_le, abs_mul, abs_mul, abs_mul, he, hf, abs_of_nonneg ha, abs_of_nonneg hb]; /-> ⊢ a * f + b * e + e * f ≤ (M + e) * (N + f) - M * N -/ nlinarith
lemma apx (G : Geo.Facts) (h : Apx.Facts) {B g} (hB : B < nc) (hg : g < ng) {t : Space} (ht : ∀ k, |t k| ≤ 1) :
    Gl B g ≤ GG g (X B t) ∧ GG g (X B t) ≤ Gu B g ∧ |GG g (X B t) - PP B g t| ≤ Ge B g := by
  have r (d) (hd : d < 3) : rad (iB (iv B d)) = rad B := by simp only [rad, h.2.1 B hB d hd]
  have c (d) (hd : d < 3) : gb (iv B d) g = cen B d - cX (gC g) d := by simp only [gb, cen, r d hd, h.2.1 B hB d hd]
  let F (d : Fin 3) := gf (ga g) (gb (iv B d) g) (rad (iB (iv B d))) (t d)
  have p (d) : 0 ≤ F d := (exp_pos _).le
  have a (d : Fin 3) : _ ≤ F d ∧ F d ≤ _ ∧ |F d - _| ≤ _ := apx1 (I := iv B d) (h.1 g hg) (by rw [r d d.2]; exact rad_pos G hB) (ht d)
  --> a : ∀ (d : Fin 3), gl (iv B ↑d) g ≤ F d ∧ F d ≤ gm (iv B ↑d) g ∧ |F d - po (pc (iv B ↑d) g) (t.ofLp d)| ≤ ger (iv B ↑d) g
  have e : GG g (X B t) = F 0 * F 1 * F 2 := by
    simp [GG, F, gf, r, c, nsq, Fin.sum_univ_three, X_ap, ← exp_add]; /-> ⊢ -(ga g * ((cen B 0 + rad B * t.ofLp 0 - cX (gC g) 0) ^ 2 + (cen B 1 + rad B * t.ofLp 1 - cX (gC g) 1) ^ 2 + (cen B 2 + rad B * t.ofLp 2 - cX (gC g) 2) ^ 2)) = -(ga g * (cen B 0 - cX (gC g) 0 + rad B * t.ofLp 0) ^ 2) + -(ga g * (cen B 1 - cX (gC g) 1 + rad B * t.ofLp 1) ^ 2) + -(ga g * (cen B 2 - cX (gC g) 2 + rad B * t.ofLp 2) ^ 2) -/ ring
  have u := mul_le_mul (a 0).2.1 (a 1).2.1 (p 1) ((p 0).trans (a 0).2.1)
  --> u : F 0 * F 1 ≤ gm (iv B ↑0) g * gm (iv B ↑1) g
  have q := mul_nonneg (p 0) (p 1)
  --> q : 0 ≤ F 0 * F 1
  rw [e]
  --> ⊢ Gl B g ≤ F 0 * F 1 * F 2 ∧ F 0 * F 1 * F 2 ≤ Gu B g ∧ |F 0 * F 1 * F 2 - PP B g t| ≤ Ge B g
  refine ⟨mul_le_mul (mul_le_mul (a 0).1 (a 1).1 (exp_pos _).le (p 0)) (a 2).1 (exp_pos _).le q, mul_le_mul u (a 2).2.1 (p 2) (q.trans u), ?_⟩
  --> ⊢ |F 0 * F 1 * F 2 - PP B g t| ≤ Ge B g
  exact (merr q (p 2) u (a 2).2.1 (merr (p 0) (p 1) (a 0).2.1 (a 1).2.1 (a 0).2.2 (a 1).2.2) (a 2).2.2).trans_eq (by simp [Ge, Gu])
lemma capx (h : Apx.Facts) {B} (hB : B < nc) {t} (ht : |t| ≤ 1) : |cos (1.8*(cen B 1 + rad B * t)) - po (cpc B) t| ≤ 0.00004 := by
  have l (t) := (((hasDerivAt_id' t).const_mul (rad B)).const_add (cen B 1)).const_mul (1.8:ℝ)
  --> l : ∀ (t : ℝ), HasDerivAt (fun y => 1.8 * (cen B 1 + rad B * y)) (1.8 * (rad B * 1)) t
  refine (samp (N := 1500) (M := (1.8*rad B)^2) (e := 0.00001) (cpc B) (by omega) (fun t => (l t).cos) (fun t => (l t).sin.fun_neg.mul_const _) (fun t _ => ?_)
    (fun i hi => h.2.2.1 B hB i hi) ht).trans ?_
  --> ht : |t✝| ≤ 1
  --> ⊢ |-(cos (1.8 * (cen B 1 + rad B * t)) * (1.8 * (rad B * 1))) * (1.8 * (rad B * 1))| ≤ (1.8 * rad B) ^ 2
  · rw [mul_one, neg_mul, abs_neg, mul_assoc, ← sq, abs_mul, abs_sq]; grw [abs_cos_le_one]; /-> ⊢ 1 * (1.8 * rad B) ^ 2 ≤ (1.8 * rad B) ^ 2 -/ simp
  --> ⊢ 1e-5 + ((1.8 * rad B) ^ 2 + ∑ k ∈ range 13, |cpc B k| * (↑k * ↑(k - 1))) * (2 / ↑1500) ^ 2 / 8 ≤ 4e-5
  · have := h.2.2.2.1 B hB; push_cast at this ⊢; /-> this : ((1.8 * rad B) ^ 2 + ∑ k ∈ range 13, |cpc B k| * (↑k * ↑(k - 1))) * (2 / 1500) ^ 2 / 8 ≤ 3e-5  ⊢ 1e-5 + ((1.8 * rad B) ^ 2 + ∑ k ∈ range 13, |cpc B k| * (↑k * ↑(k - 1))) * (2 / 1500) ^ 2 / 8 ≤ 4e-5 -/ linarith
end W
end
end

-- Module Pot
def Pot.Facts : Prop :=
  ((Numerics.«nv») ≤ (Numerics.«ng»)) ∧
  (∀ «B» : ℕ, «B» < (Numerics.«nc») → ((Numerics.«ty» «B») < (Numerics.«nT»))) ∧
  (∀ «B» : ℕ, «B» < (Numerics.«nc») → (∀ «i» : ℕ, «i» < (Numerics.«tn» (Numerics.«ty» «B»)) → (((Numerics.«rc» ((Numerics.«ro» «B») + «i»)) = «B») ∧ (((Numerics.«al» (Numerics.«ty» «B») «i» (0 : ℕ)) ≤ (Numerics.«tdeg» (Numerics.«ty» «B») (0 : ℕ))) ∧ (((Numerics.«al» (Numerics.«ty» «B») «i» (1 : ℕ)) ≤ (Numerics.«tdeg» (Numerics.«ty» «B») (1 : ℕ))) ∧ (((Numerics.«al» (Numerics.«ty» «B») «i» (2 : ℕ)) ≤ (Numerics.«tdeg» (Numerics.«ty» «B») (2 : ℕ))) ∧ ((((Numerics.«al» (Numerics.«ty» «B») «i» (0 : ℕ)) + (Numerics.«al» (Numerics.«ty» «B») «i» (1 : ℕ))) + (Numerics.«al» (Numerics.«ty» «B») «i» (2 : ℕ))) ≤ (Numerics.«tdeg» (Numerics.«ty» «B») (3 : ℕ))))))))) ∧
  True
section
noncomputable section
namespace W
open QM Numerics Finset Real
def Vg (s l : ℕ) (x : Space) := v0 s l + ∑ g ∈ range nv, vc s l g * GG g x
def Vt (s l : ℕ) (x : Space) := Vg s l x + lam s * cos (1.8 * x 1) - mu s
@[fun_prop] lemma Vt_ct (s l) : Continuous (Vt s l) := by unfold Vt Vg; /-> ⊢ Continuous fun x => v0 s l + ∑ g ∈ range nv, vc s l g * GG g x + lam s * cos (1.8 * x.ofLp 1) - mu s -/ fun_prop
def Vh (s B : ℕ) (t : Space) := ∑ a ∈ range 13, ∑ b ∈ range 13, ∑ c ∈ range 13, Vc s B a b c * (t 0 ^ a * t 1 ^ b * t 2 ^ c)
@[fun_prop] lemma Vh_ct (s B) : Continuous (Vh s B) := by unfold Vh; /-> ⊢ Continuous fun t => ∑ a ∈ range 13, ∑ b ∈ range 13, ∑ c ∈ range 13, Vc s B a b c * (t.ofLp 0 ^ a * t.ofLp 1 ^ b * t.ofLp 2 ^ c) -/ fun_prop
lemma Vh_eq (s B t) : Vh s B t = ∑ g ∈ range nv, (if act s B g = 1 then vc s (lev s B) g * PP B g t else 0) + (lam s * po (cpc B) (t 1) + Vk s B) := by
  simp only [Vh, Vc, add_mul, sum_add_distrib]; congr 1
  --> ⊢ ∑ x ∈ range 13, ∑ x_1 ∈ range 13, ∑ x_2 ∈ range 13, (∑ g ∈ range nv, if act s B g = 1 then vc s (lev s B) g * pc (iv B 0) g x * pc (iv B 1) g x_1 * pc (iv B 2) g x_2 else 0) * (t.ofLp 0 ^ x * t.ofLp 1 ^ x_1 * t.ofLp 2 ^ x_2) = ∑ g ∈ range nv, …
  · simp only [← sum_filter, sum_mul]
    --> ⊢ ∑ x ∈ range 13, ∑ x_1 ∈ range 13, ∑ x_2 ∈ range 13, ∑ i ∈ range nv with act s B i = 1, vc s (lev s B) i * pc (iv B 0) i x * pc (iv B 1) i x_1 * pc (iv B 2) i x_2 * … = ∑ a ∈ range nv with act s B a = 1, vc s (lev s B) a * PP B a t
    rw [scg fun _ _ => scg fun _ _ => sum_comm, scg fun _ _ => sum_comm, sum_comm]
    --> ⊢ ∑ y ∈ range nv with act s B y = 1, ∑ x ∈ range 13, ∑ x_1 ∈ range 13, ∑ x_2 ∈ range 13, vc s (lev s B) y * pc (iv B 0) y x * pc (iv B 1) y x_1 * pc (iv B 2) y x_2 * … = …
    refine sum_congr rfl fun g _ => ?_
    --> g : ℕ;  x✝ : g ∈ {a ∈ range nv | act s B a = 1}
    --> ⊢ ∑ x ∈ range 13, ∑ x_1 ∈ range 13, ∑ x_2 ∈ range 13, vc s (lev s B) g * pc (iv B 0) g x * pc (iv B 1) g x_1 * pc (iv B 2) g x_2 * … = vc s (lev s B) g * PP B g t
    unfold PP po; rw [mul_assoc, sum_mul_sum, sum_mul]; simp only [mul_sum]
    --> ⊢ … = ∑ x ∈ range 13, ∑ x_1 ∈ range 13, ∑ i ∈ range 13, vc s (lev s B) g * (pc (iv B 0) g x * t.ofLp 0 ^ x * (pc (iv B 1) g x_1 * t.ofLp 1 ^ x_1 * (pc (iv B 2) g i * t.ofLp 2 ^ i)))
    exact scg fun _ _ => scg fun _ _ => scg fun _ _ => by ring
  --> ⊢ ∑ x ∈ range 13, ∑ x_1 ∈ range 13, ∑ x_2 ∈ range 13, (if x = 0 then if x_2 = 0 then lam s * cpc B x_1 + if x_1 = 0 then Vk s B else 0 else 0 else 0) * (t.ofLp 0 ^ x * t.ofLp 1 ^ x_1 * t.ofLp 2 ^ x_2) = lam s * po (cpc B) (t.ofLp 1) + Vk s B
  · simp [add_mul, sum_add_distrib, po, mul_sum, mul_assoc]
lemma min_mul {c a b x : ℝ} (h : a ≤ x) (k : x ≤ b) : min (c*a) (c*b) ≤ c*x := by
  rcases le_total 0 c with p | p
  exacts [min_le_of_left_le (by nlinarith), min_le_of_right_le (by nlinarith)]
lemma amul {a e : ℝ} (c : ℝ) (h : |a| ≤ e) : -(|c| * e) ≤ c*a ∧ c*a ≤ |c| * e := abs_le.1 (by rw [abs_mul]; gcongr)
lemma Vh_bd (G : Geo.Facts) (A : Apx.Facts) (h : Pot.Facts) (s) {B} (hB : B < nc) (t : Space) (ht : ∀ k, |t k| ≤ 1) :
    Vm s B ≤ Vh s B t ∧ Vh s B t ≤ Vt s (lev s B) (X B t) := by
  have c := amul (lam s) (capx A hB (ht 1))
  --> c : -(|lam s| * 4e-5) ≤ lam s * (cos (1.8 * (cen B 1 + rad B * t.ofLp 1)) - po (cpc B) (t.ofLp 1)) ∧ lam s * (cos (1.8 * (cen B 1 + rad B * t.ofLp 1)) - po (cpc B) (t.ofLp 1)) ≤ |lam s| * 4e-5
  have c' := amul (lam s) (abs_cos_le_one (1.8*(cen B 1 + rad B * t 1)))
  --> c' : -(|lam s| * 1) ≤ lam s * cos (1.8 * (cen B 1 + rad B * t.ofLp 1)) ∧ lam s * cos (1.8 * (cen B 1 + rad B * t.ofLp 1)) ≤ |lam s| * 1
  have k (g) (hg : g < nv) : (if act s B g = 1 then tlo s B g - 2 * ter s B g else tlo s B g) ≤
      (if act s B g = 1 then vc s (lev s B) g * PP B g t else 0) + (if act s B g = 1 then -ter s B g else tlo s B g) ∧
      (if act s B g = 1 then vc s (lev s B) g * PP B g t else 0) + (if act s B g = 1 then -ter s B g else tlo s B g) ≤ vc s (lev s B) g * GG g (X B t) := by
    obtain ⟨a, b, e⟩ := apx G A hB (hg.trans_le h.1) ht
    --> a : Gl B g ≤ GG g (X B t);  b : GG g (X B t) ≤ Gu B g;  e : |GG g (X B t) - PP B g t| ≤ Ge B g
    have : tlo s B g ≤ _ := min_mul a b
    --> this : tlo s B g ≤ vc s (lev s B) g * GG g (X B t)
    have e := amul (vc s (lev s B) g) e
    --> e : -(|vc s (lev s B) g| * Ge B g) ≤ vc s (lev s B) g * (GG g (X B t) - PP B g t) ∧ vc s (lev s B) g * (GG g (X B t) - PP B g t) ≤ |vc s (lev s B) g| * Ge B g
    unfold ter; /-> ⊢ ((if act s B g = 1 then tlo s B g - 2 * (|vc s (lev s B) g| * Ge B g) else tlo s B g) ≤ … + if act s B g = 1 then -(|vc s (lev s B) g| * Ge B g) else tlo s B g) ∧ (… + if act s B g = 1 then -(|vc s (lev s B) g| * Ge B g) else tlo s B g) ≤ vc s (lev s B) g * GG g (X B t) -/ split_ifs <;> constructor <;> linarith [e.1, e.2]
  have a := sle fun g hg => (k g hg).1
  --> a : (∑ i ∈ range nv, if act s B i = 1 then tlo s B i - 2 * ter s B i else tlo s B i) ≤ ∑ i ∈ range nv, ((if act s B i = 1 then vc s (lev s B) i * PP B i t else 0) + if act s B i = 1 then -ter s B i else tlo s B i)
  have b := sle fun g hg => (k g hg).2
  --> b : ∑ i ∈ range nv, ((if act s B i = 1 then vc s (lev s B) i * PP B i t else 0) + if act s B i = 1 then -ter s B i else tlo s B i) ≤ ∑ i ∈ range nv, vc s (lev s B) i * GG i (X B t)
  rw [sum_add_distrib] at a b
  --> a : … ≤ (∑ x ∈ range nv, if act s B x = 1 then vc s (lev s B) x * PP B x t else 0) + ∑ x ∈ range nv, if act s B x = 1 then -ter s B x else tlo s B x
  --> b : ((∑ x ∈ range nv, if act s B x = 1 then vc s (lev s B) x * PP B x t else 0) + ∑ x ∈ range nv, if act s B x = 1 then -ter s B x else tlo s B x) ≤ …
  simp only [Vh_eq, Vm, Vk, Vt, Vg, X_ap, Fin.val_one]
  constructor <;> linarith [c.1, c.2, c'.1]
lemma Mo_Vh (s B i j k) {f : Space → ℝ} (hf : Continuous f) : Mo (fun x => Vh s B x * f x) i j k =
    ∑ a ∈ range 13, ∑ b ∈ range 13, ∑ c ∈ range 13, Vc s B a b c * Mo f (a+i) (b+j) (c+k) := by
  simp only [Mo, Vh, sum_mul]; jlin
  --> ⊢ (∑ x ∈ range 13, ∑ x_1 ∈ range 13, ∑ i_1 ∈ range 13, J fun x_2 => Vc s B x x_1 i_1 * (x_2.ofLp 0 ^ x * x_2.ofLp 1 ^ x_1 * x_2.ofLp 2 ^ i_1) * f x_2 * (x_2.ofLp 0 ^ i * x_2.ofLp 1 ^ j * x_2.ofLp 2 ^ k)) = ∑ a ∈ range 13, ∑ b ∈ range 13, ∑ c ∈ range 13, Vc s B a b c * J fun x => f x * (x.ofLp 0 ^ (a + i) * x.ofLp 1 ^ (b + j) * x.ofLp 2 ^ (c + k))
  exact scg fun _ _ => scg fun _ _ => scg fun _ _ => by rw [← J_mul]; /-> x✝⁴ : x✝⁵ < 13;  x✝² : x✝³ < 13;  x✝ : x✝¹ < 13  ⊢ (J fun x => Vc s B x✝⁵ x✝³ x✝¹ * (x.ofLp 0 ^ x✝⁵ * x.ofLp 1 ^ x✝³ * x.ofLp 2 ^ x✝¹) * f x * (x.ofLp 0 ^ i * x.ofLp 1 ^ j * x.ofLp 2 ^ k)) = J fun x => Vc s B x✝⁵ x✝³ x✝¹ * (f x * (x.ofLp 0 ^ (x✝⁵ + i) * x.ofLp 1 ^ (x✝³ + j) * x.ofLp 2 ^ (x✝¹ + k))) -/ exact J_cg fun _ => by ring
lemma M1_eq {s B i j k} (h : i < 13+2*tdeg (ty B) 0 ∧ j < 13+2*tdeg (ty B) 1 ∧ k < 13+2*tdeg (ty B) 2) : M1 s B i j k = Mo (Vh s B) i j k := by
  have := Mo_Vh s B i j k (f := fun _ => 1) (by fun_prop)
  --> this : Mo (fun x => Vh s B x * 1) i j k = ∑ a ∈ range 13, ∑ b ∈ range 13, ∑ c ∈ range 13, Vc s B a b c * Mo (fun x => 1) (a + i) (b + j) (c + k)
  simp only [mul_one] at this
  --> this : Mo (fun x => Vh s B x) i j k = …
  have e (n) (x : ℝ) : (if n%2 = 0 then mo n * x else 0) = mo n * x := by unfold mo; /-> ⊢ (if n % 2 = 0 then (if n % 2 = 0 then 2 / (↑n + 1) else 0) * x else 0) = (if n % 2 = 0 then 2 / (↑n + 1) else 0) * x -/ split_ifs <;> simp
  rw [this, M1, if_pos h]; simp only [e]; simp only [Mo, one_mul, J_mono, S1, mul_sum]
  --> ⊢ ∑ x ∈ range 13, ∑ x_1 ∈ range 13, ∑ i_1 ∈ range 13, mo (x + i) * (mo (x_1 + j) * (Vc s B x x_1 i_1 * mo (i_1 + k))) = ∑ x ∈ range 13, ∑ x_1 ∈ range 13, ∑ x_2 ∈ range 13, Vc s B x x_1 x_2 * (mo (x + i) * mo (x_1 + j) * mo (x_2 + k))
  exact scg fun _ _ => scg fun _ _ => scg fun _ _ => by ring
lemma A_eq (h : Pot.Facts) (s) {B i j} (hB : B < nc) (hi : i < tn (ty B)) (hj : j < tn (ty B)) :
    A1 s (ro B + i) j = J (fun x => Vh s B x * (bb (ty B) i x * bb (ty B) j x)) ∧
    A2f s B (ty B) i j = J (fun x => Vh s B x ^ 2 * (bb (ty B) i x * bb (ty B) j x)) := by
  obtain ⟨r, p⟩ := h.2.2.1 B hB i hi
  --> r : rc (ro B + i) = B
  --> p : al (ty B) i 0 ≤ tdeg (ty B) 0 ∧ al (ty B) i 1 ≤ tdeg (ty B) 1 ∧ al (ty B) i 2 ≤ tdeg (ty B) 2 ∧ al (ty B) i 0 + al (ty B) i 1 + al (ty B) i 2 ≤ tdeg (ty B) 3
  obtain ⟨-, q⟩ := h.2.2.1 B hB j hj
  --> q : al (ty B) j 0 ≤ tdeg (ty B) 0 ∧ al (ty B) j 1 ≤ tdeg (ty B) 1 ∧ al (ty B) j 2 ≤ tdeg (ty B) 2 ∧ al (ty B) j 0 + al (ty B) j 1 + al (ty B) j 2 ≤ tdeg (ty B) 3
  have e (T x) : bb T i x * bb T j x = (L (al T i 0) (x 0) * L (al T j 0) (x 0)) * (L (al T i 1) (x 1) * L (al T j 1) (x 1)) * (L (al T i 2) (x 2) * L (al T j 2) (x 2)) := by
    simp [bb, bs, Fin.prod_univ_three]; /-> ⊢ L (al T i 0) (x.ofLp 0) * L (al T i 1) (x.ofLp 1) * L (al T i 2) (x.ofLp 2) * (L (al T j 0) (x.ofLp 0) * L (al T j 1) (x.ofLp 1) * L (al T j 2) (x.ofLp 2)) = … -/ ring
  have z (a b : ℝ) : (if a = 0 then 0 else a * b) = a * b := by split_ifs with c <;> simp [c]
  simp only [e, LL_eq, A1, A1f, A2f, z, r, if_pos hj, Nat.add_sub_cancel_left]
  constructor <;> rw [J_exp (by fun_prop)] <;> refine scg fun a ha => congrArg _ (scg fun b hb => congrArg _ (scg fun c hc => congrArg _ ?_))
  --> a : ℕ;  ha : a < al (ty B) i 0 + al (ty B) j 0 + 1;  b : ℕ
  --> hb : b < al (ty B) i 1 + al (ty B) j 1 + 1;  c : ℕ;  hc : c < al (ty B) i 2 + al (ty B) j 2 + 1
  --> ⊢ M1 s B a b c = Mo (Vh s B) a b c
  · exact M1_eq (by omega)
  --> a : ℕ;  ha : a < al (ty B) i 0 + al (ty B) j 0 + 1;  b : ℕ
  --> hb : b < al (ty B) i 1 + al (ty B) j 1 + 1;  c : ℕ;  hc : c < al (ty B) i 2 + al (ty B) j 2 + 1
  --> ⊢ M2 s B a b c = Mo (fun x => Vh s B x ^ 2) a b c
  · simp only [sq]; rw [M2, if_pos (by omega), Mo_Vh _ _ _ _ _ (Vh_ct s B)]
    --> ⊢ ∑ a_1 ∈ range 13, ∑ b_1 ∈ range 13, ∑ c_1 ∈ range 13, Vc s B a_1 b_1 c_1 * M1 s B (a_1 + a) (b_1 + b) (c_1 + c) = ∑ a_1 ∈ range 13, ∑ b_1 ∈ range 13, ∑ c_1 ∈ range 13, Vc s B a_1 b_1 c_1 * Mo (Vh s B) (a_1 + a) (b_1 + b) (c_1 + c)
    exact scg fun _ _ => scg fun _ _ => scg fun _ _ => by rw [M1_eq (by omega)]
end W
end
end

-- Module Cell
def Cell.Facts : Prop :=
  ((0 : ℝ) < (Numerics.«kap»)) ∧
  (∀ «B» : ℕ, «B» < (Numerics.«nc») → (∀ «s» : ℕ, «s» < (2 : ℕ) → ((0 : ℝ) < (Numerics.«tau» «s» «B»)))) ∧
  (∀ «B» : ℕ, «B» < (Numerics.«nc») → (∀ «r» : ℕ, «r» < (Numerics.«ns» «B») → (∀ «p» : ℕ, «p» < (Numerics.«tN» (Numerics.«ty» «B»)) → … (the rest restates the numerics in Lean)
section
noncomputable section
namespace W
open QM Numerics Finset Real
structure HH : Prop where
  r : Ref.Facts
  t : Typ.Facts
  g : Geo.Facts
  a : Apx.Facts
  p : Pot.Facts
variable {u : Space → ℝ} {s B : ℕ}
def mp (m d n : ℕ) (x : ℝ) := ((x - cen (mB m) d)/rad (mB m))^n
def Wv (u : Space → ℝ) (B f m b : ℕ) := sg (f%2) * rad B ^ 2 * Fc (fun t => u (X B t)) (Fin.ofNat 3 (f/2)) (f%2)
  (fun t => mp m ((f/2+1)%3) (fa (mL m) b) (cen B ((f/2+1)%3) + rad B * t)) (fun t => mp m ((f/2+2)%3) (fb (mL m) b) (cen B ((f/2+2)%3) + rad B * t))
def val (s : ℕ) (u : Space → ℝ) (B j : ℕ) := ∑ f ∈ range 6, ∑ b ∈ range (mn (ms B f)), fl s (ms B f) j b * Wv u B f (ms B f) b +
  ∑ p ∈ range (tn (ty B)), (if j < nK then rad B ^ 3 * fc s j B p else 0) * cf (ty B) (fun t => u (X B t)) p
def fp (s k B : ℕ) (t : Space) := ∑ i ∈ range (tn (ty B)), fc s k B i * bb (ty B) i t
@[fun_prop] lemma fp_ct (s k B) : Continuous (fp s k B) := by unfold fp; /-> ⊢ Continuous fun t => ∑ i ∈ range (tn (ty B)), fc s k B i * bb (ty B) i t -/ fun_prop
def orb (s k : ℕ) := pw (fp s k)
@[fun_prop] lemma orb_rapid (s k) : Rapid (orb s k) := pw_rapid (fp_ct s k)
lemma HH.on (H : HH) (hB : B < nc) : ON (range (tn (ty B))) (bb (ty B)) := bb_on' H.t (H.p.2.1 B hB)
lemma val_sum (H : HH) (hu : Continuous u) (s j) : ∑ B ∈ range nc, val s u B j = if j < nK then ∫ x, orb s j x * u x else 0 := by
  simp only [val, sum_add_distrib]
  --> ⊢ ∑ x ∈ range nc, ∑ f ∈ range 6, ∑ b ∈ range (mn (ms x f)), fl s (ms x f) j b * Wv u x f (ms x f) b + ∑ x ∈ range nc, ∑ p ∈ range (tn (ty x)), (if j < nK then rad x ^ 3 * fc s j x p else 0) * cf (ty x) (fun t => u (X x t)) p = …
  refine Eq.trans (congrArg₂ (· + ·) ?_ ?_) (zero_add _)
  --> ⊢ ∑ x ∈ range nc, ∑ f ∈ range 6, ∑ b ∈ range (mn (ms x f)), fl s (ms x f) j b * Wv u x f (ms x f) b = 0
  · trans ∑ B ∈ range nc, ∑ f ∈ range 6, ∑ m ∈ range nM, ∑ b ∈ range (mn m), fl s m j b * if ms B f = m then Wv u B f m b else 0
    --> ⊢ … = ∑ B ∈ range nc, ∑ f ∈ range 6, ∑ m ∈ range nM, ∑ b ∈ range (mn m), fl s m j b * if ms B f = m then Wv u B f m b else 0
    · exact scg fun B hB => scg fun f hf => by simp [(H.g.2.2.1 B hB f hf).1]
    --> ⊢ (∑ B ∈ range nc, ∑ f ∈ range 6, ∑ m ∈ range nM, ∑ b ∈ range (mn m), fl s m j b * if ms B f = m then Wv u B f m b else 0) = 0
    rw [scg fun _ _ => sum_comm, sum_comm]; refine sum_eq_zero fun m hm => ?_
    --> m : ℕ;  hm : m ∈ range nM
    --> ⊢ (∑ x ∈ range nc, ∑ x_1 ∈ range 6, ∑ b ∈ range (mn m), fl s m j b * if ms x x_1 = m then Wv u x x_1 m b else 0) = 0
    rw [scg fun _ _ => sum_comm, sum_comm]; refine sum_eq_zero fun b hb => ?_
    --> b : ℕ;  hb : b ∈ range (mn m)
    --> ⊢ (∑ x ∈ range nc, ∑ x_1 ∈ range 6, fl s m j b * if ms x x_1 = m then Wv u x x_1 m b else 0) = 0
    simp only [← mul_sum]; apply mul_eq_zero_of_right
    --> ⊢ (∑ i ∈ range nc, ∑ i_1 ∈ range 6, if ms i i_1 = m then Wv u i i_1 m b else 0) = 0
    have n : mn m ≠ 0 := by simp at hb; /-> hb : b < mn m -/ omega
    refine Eq.trans (scg fun B hB => scg fun f hf => ?_) (fcancel H.g (mem_range.1 hm) n
      (f := fun x => 2⁻¹ * (mp m ((md m+1)%3) (fa (mL m) b) (x (Fin.ofNat 3 (md m) + 1)) * mp m ((md m+2)%3) (fb (mL m) b) (x (Fin.ofNat 3 (md m) + 2)) * u x)) (by unfold mp; /-> ⊢ Continuous fun x => 2⁻¹ * (((x.ofLp (Fin.ofNat 3 (md m) + 1) - cen (mB m) ((md m + 1) % 3)) / rad (mB m)) ^ fa (mL m) b * ((x.ofLp (Fin.ofNat 3 (md m) + 2) - cen (mB m) ((md m + 2) % 3)) / rad (mB m)) ^ fb (mL m) b * u x) -/ fun_prop))
    --> B : ℕ;  hB : B < nc;  f : ℕ;  hf : f < 6
    --> ⊢ (if ms B f = m then Wv u B f m b else 0) = if ms B f = m then sg (f % 2) * (rad B ^ 2 * J fun t => 2⁻¹ * (mp m ((md m + 1) % 3) (fa (mL m) b) ((X B (upd (Fin.ofNat 3 (f / 2)) (sg (f % 2)) t)).ofLp (Fin.ofNat 3 (md m) + 1)) * mp m ((md m + 2) % 3) (fb (mL m) b) ((X B (upd (Fin.ofNat 3 (f / 2)) (sg (f % 2)) t)).ofLp (Fin.ofNat 3 (md m) + 2)) * u (X B (upd (Fin.ofNat 3 (f / 2)) (sg (f % 2)) t)))) else 0
    split_ifs with e; swap; /-> e : ¬ms B f = m  ⊢ 0 = 0 -/ rfl
    --> e : ms B f = m  ⊢ Wv u B f m b = …
    subst e
    --> hm : ms B f ∈ range nM;  hb : b ∈ range (mn (ms B f));  n : mn (ms B f) ≠ 0
    --> ⊢ Wv u B f (ms B f) b = sg (f % 2) * (rad B ^ 2 * J fun t => 2⁻¹ * (mp (ms B f) ((md (ms B f) + 1) % 3) (fa (mL (ms B f)) b) (… (Fin.ofNat 3 (md (ms B f)) + 1)) * mp (ms B f) ((md (ms B f) + 2) % 3) (fb (mL (ms B f)) b) (… (Fin.ofNat 3 (md (ms B f)) + 2)) * …))
    rw [((H.g.2.2.1 B hB f hf).2.resolve_left n).1, J_mul, Wv, Fc, mul_assoc]
    simp only [X_ap, upd_ap, d1, d2, if_false]; simp [Fin.val_add]
  --> ⊢ ∑ x ∈ range nc, ∑ p ∈ range (tn (ty x)), (if j < nK then rad x ^ 3 * fc s j x p else 0) * cf (ty x) (fun t => u (X x t)) p = if j < nK then ∫ (x : Space), orb s j x * u x else 0
  · split_ifs; swap; /-> h✝ : ¬j < nK  ⊢ ∑ x ∈ range nc, ∑ x_1 ∈ range (tn (ty x)), 0 * cf (ty x) (fun t => u (X x t)) x_1 = 0 -/ simp
    --> h✝ : j < nK
    --> ⊢ ∑ x ∈ range nc, ∑ x_1 ∈ range (tn (ty x)), rad x ^ 3 * fc s j x x_1 * cf (ty x) (fun t => u (X x t)) x_1 = ∫ (x : Space), orb s j x * u x
    rw [orb, ipw H.g (fp_ct s j) (fun _ => u) (fun _ => hu) fun _ _ _ _ => rfl]
    --> ⊢ … = ∑ B ∈ range nc, rad B ^ 3 * J fun t => fp s j B t * u (X B t)
    refine scg fun B hB => ?_
    --> B : ℕ;  hB : B < nc
    --> ⊢ ∑ x ∈ range (tn (ty B)), rad B ^ 3 * fc s j B x * cf (ty B) (fun t => u (X B t)) x = …
    unfold fp; rw [(H.on hB).lin _ (by fun_prop)]; /-> ⊢ … = rad B ^ 3 * ∑ i ∈ range (tn (ty B)), fc s j B i * J fun x => bb (ty B) i x * u (X B x) -/ simp only [mul_sum, mul_assoc, cf]
lemma val_eq (H : HH) (h : Cell.Facts) (hu : Continuous u) (hB : B < nc) (s j) :
    val s u B j = ∑ p ∈ range (tN (ty B)), xv (ty B) (fun t => u (X B t)) p * Ef s B j p := by
  have z (a f n : ℕ) (P : Prop) [Decidable P] (Q : ℕ → Prop) [DecidablePred Q] (F : ℕ → ℝ) :
      (if a ≠ f then 0 else ∑ b ∈ range n, if P ∧ a = f ∧ Q b then F b else 0) = ∑ b ∈ range n, if P ∧ a = f ∧ Q b then F b else 0 := by
    by_cases c : a = f <;> simp [c]
  simp only [mul_comm (xv _ _ _), Ef, z, add_mul, sum_add_distrib, xv_c (H.t.1 _ (H.p.2.1 B hB)).2.1, val, sum_mul]
  congr 1; symm
  rw [sum_comm]; refine scg fun f hf => ?_
  --> f : ℕ;  hf : f < 6  ⊢ (long)
  rw [sum_comm]; refine scg fun b hb => ?_
  --> b : ℕ;  hb : b < mn (ms B f)
  --> ⊢ ∑ x ∈ range (tN (ty B)), (if tn (ty B) ≤ x ∧ vf (ty B) x = f ∧ va (ty B) x ≤ fa (mL (ms B f)) b ∧ vb (ty B) x ≤ fb (mL (ms B f)) b then fl s (ms B f) j b * (sg (f % 2) * rad B ^ 2 * (trf B f ((f / 2 + 1) % 3) (fa (mL (ms B f)) b) (va (ty B) x) * trf B f ((f / 2 + 2) % 3) (fb (mL (ms B f)) b) (vb (ty B) x))) else 0) * xv (ty B) (fun t => u (X B t)) x = fl s (ms B f) j b * Wv u B f (ms B f) b
  have e (d n t) : mp (ms B f) d n (cen B d + rad B * t) = ∑ k ∈ range (n+1), trf B f d n k * t ^ k := by
    rw [mp, show cen B d + rad B * t - cen (mB (ms B f)) d = rad B * t + (cen B d - cen (mB (ms B f)) d) by ring, add_div, add_pow]
    --> ⊢ ∑ m ∈ range (n + 1), (rad B * t / rad (mB (ms B f))) ^ m * ((cen B d - cen (mB (ms B f)) d) / rad (mB (ms B f))) ^ (n - m) * ↑(n.choose m) = …
    exact scg fun k _ => by rw [trf, mul_div_right_comm, mul_pow]; /-> k : ℕ;  x✝ : k < n + 1  ⊢ (rad B / rad (mB (ms B f))) ^ k * t ^ k * … ^ (n - k) * ↑(n.choose k) = (rad B / rad (mB (ms B f))) ^ k * ((cen B d - cen (mB (ms B f)) d) / rad (mB (ms B f))) ^ (n - k) * ↑(n.choose k) * t ^ k -/ ring
  have k : 2 * (Fin.ofNat 3 (f/2)).val + f%2 = f := by simp; /-> ⊢ 2 * (f / 2 % 3) + f % 2 = f -/ omega
  simp only [Wv, e]
  --> ⊢ … = fl s (ms B f) j b * (sg (f % 2) * rad B ^ 2 * Fc (fun t => u (X B t)) (Fin.ofNat 3 (f / 2)) (f % 2) (fun t => ∑ k ∈ range (fa (mL (ms B f)) b + 1), trf B f ((f / 2 + 1) % 3) (fa (mL (ms B f)) b) k * t ^ k) fun t => ∑ k ∈ range (fb (mL (ms B f)) b + 1), trf B f ((f / 2 + 2) % 3) (fb (mL (ms B f)) b) k * t ^ k)
  rw [xv_f (T := ty B) (by fun_prop) _ (by omega) (by rw [k]; exact h.2.2.2.1 B hB f hf b hb), k, mul_sum, mul_sum]
  --> ⊢ … = ∑ i ∈ range (tN (ty B)), fl s (ms B f) j b * (sg (f % 2) * rad B ^ 2 * ((if tn (ty B) ≤ i ∧ vf (ty B) i = f ∧ va (ty B) i ≤ fa (mL (ms B f)) b ∧ vb (ty B) i ≤ fb (mL (ms B f)) b then trf B f ((f / 2 + 1) % 3) (fa (mL (ms B f)) b) (va (ty B) i) * trf B f ((f / 2 + 2) % 3) (fb (mL (ms B f)) b) (vb (ty B) i) else 0) * xv (ty B) (fun t => u (X B t)) i))
  exact scg fun p _ => by split_ifs <;> ring
lemma gs_ct (hu : ContDiff ℝ (⊤:ℕ∞) u) : Continuous (gradSq u) := continuous_finsetSum _ fun _ _ => (pd_ct hu _).pow 2
def en (s : ℕ) (u : Space → ℝ) (B : ℕ) := ∫ x in cel B, kap * gradSq u x + Vt s (lev s B) x * u x ^ 2
lemma cell_le (H : HH) (h : Cell.Facts) (hu : ContDiff ℝ (⊤:ℕ∞) u) (hs : s < 2) (hB : B < nc) :
    quad (ns B) (Qn s B) (fun r => val s u B (key B r)) ≤ en s u B := by
  have cu := hu.continuous; have cg := gs_ct hu; have r := rad_pos H.g hB; have hT := H.p.2.1 B hB; have k0 := h.1
  --> cu : Continuous u;  cg : Continuous (gradSq u);  r : 0 < rad B;  hT : ty B < nT;  k0 : 0 < kap
  have hU : ContDiff ℝ (⊤:ℕ∞) fun t => u (X B t) := by fun_prop
  have k := kin H.r H.t hT hU
  --> k : quad (tN (ty B)) (Km (ty B)) (xv (ty B) fun t => u (X B t)) + theta (ty B) * (↑(tL (ty B)) * J fun x => (u (X B x) - ∑ i ∈ range (tn (ty B)), cf (ty B) (fun t => u (X B t)) i * bb (ty B) i x) ^ 2) ≤ J (gradSq fun t => u (X B t))
  have g (t) : gradSq (fun t => u (X B t)) t = rad B ^ 2 * gradSq u (X B t) := by
    have : HasFDerivAt (fun t => u (X B t)) _ t := (hu.differentiable (by simp) _).hasFDerivAt.comp t (((hasFDerivAt_id (𝕜 := ℝ) t).const_smul (rad B)).const_add (pt (cen B)))
    --> this : HasFDerivAt (fun t => u (X B t)) (fderiv ℝ u (X B t) ∘SL (rad B • ContinuousLinearMap.id ℝ Space)) t
    simp only [gradSq, pd, this.fderiv]; /-> ⊢ ∑ x, (fderiv ℝ u (X B t) ∘SL (rad B • ContinuousLinearMap.id ℝ Space)) (unit x) ^ 2 = rad B ^ 2 * ∑ k, (fderiv ℝ u (X B t)) (unit k) ^ 2 -/ simp [mul_sum, mul_pow, X]
  rw [J_cg g, J_mul] at k
  --> k : … ≤ rad B ^ 2 * J fun x => gradSq u (X B x)
  have p := (H.on hB).pot (Vh_ct s B) hU.continuous (h.2.1 B hB s hs) (fun t ht => (Vh_bd H.g H.a H.p s hB t ht).1) (cf (ty B) fun t => u (X B t)) fun _ => rfl
  rw [← quad_cg (A := Pm s B) (x := xv (ty B) fun t => u (X B t)) (fun i hi j hj => by
    --> i : ℕ;  hi : i < tn (ty B);  j : ℕ;  hj : j < tn (ty B)
    --> ⊢ Pm s B i j = (J fun x => Vh s B x * (bb (ty B) i x * bb (ty B) j x)) - (tau s B)⁻¹ * ((J fun x => Vh s B x ^ 2 * (bb (ty B) i x * bb (ty B) j x)) - ∑ k ∈ range (tn (ty B)), (J fun x => Vh s B x * (bb (ty B) i x * bb (ty B) k x)) * J fun x => Vh s B x * (bb (ty B) j x * bb (ty B) k x))
    rw [Pm, (A_eq H.p s hB hi hj).1, (A_eq H.p s hB hi hj).2, scg fun k hk => by rw [(A_eq H.p s hB hi hk).1, (A_eq H.p s hB hj hk).1], div_eq_inv_mul]) (fun i hi => if_pos hi)] at p
  --> p : quad (tn (ty B)) (Pm s B) (xv (ty B) fun t => u (X B t)) ≤ (J fun x => Vh s B x * u (X B x) ^ 2) + (tau s B - Vm s B) * J fun x => (u (X B x) - ∑ i ∈ range (tn (ty B)), cf (ty B) (fun t => u (X B t)) i * bb (ty B) i x) ^ 2
  have v := J_le (f := fun t => Vh s B t * u (X B t)^2) (g := fun t => Vt s (lev s B) (X B t) * u (X B t)^2) (by fun_prop) (by fun_prop)
    fun t ht => mul_le_mul_of_nonneg_right (Vh_bd H.g H.a H.p s hB t ht).2 (sq_nonneg _)
  --> v : (J fun t => Vh s B t * u (X B t) ^ 2) ≤ J fun t => Vt s (lev s B) (X B t) * u (X B t) ^ 2
  refine le_of_eq_of_le ?_ ((quad_le (h.2.2.2.2.1 B hB s hs) (xv (ty B) fun t => u (X B t))).trans ?_)
  --> ⊢ … = quad (tN (ty B)) (fun i j => ∑ r ∈ range (ns B), Et s (eo B + (r + ns B * i)) * QE s (eo B + (r + ns B * j))) (xv (ty B) fun t => u (X B t))
  · simp only [val_eq H h cu hB]; rw [quad_conj]
    --> ⊢ ∑ a ∈ range (tN (ty B)), ∑ b ∈ range (tN (ty B)), (xv (ty B) (fun t => u (X B t)) a * ∑ i ∈ range (ns B), ∑ j ∈ range (ns B), Ef s B (key B i) a * Qn s B i j * Ef s B (key B j) b) * xv (ty B) (fun t => u (X B t)) b = …
    refine scg fun p hp => scg fun q hq => ?_
    --> p : ℕ;  hp : p < tN (ty B);  q : ℕ;  hq : q < tN (ty B)
    --> ⊢ (xv (ty B) (fun t => u (X B t)) p * ∑ i ∈ range (ns B), ∑ j ∈ range (ns B), Ef s B (key B i) p * Qn s B i j * Ef s B (key B j) q) * xv (ty B) (fun t => u (X B t)) q = xv (ty B) (fun t => u (X B t)) p * … p q * xv (ty B) (fun t => u (X B t)) q
    congr 2; refine scg fun i hi => ?_
    --> i : ℕ;  hi : i < ns B  ⊢ … = Et s (eo B + (i + ns B * p)) * QE s (eo B + (i + ns B * q))
    have d (i p) (hi : i < ns B) : (i + ns B * p) / ns B = p := by rw [Nat.add_mul_div_left _ _ (by omega), Nat.div_eq_of_lt hi, zero_add]
    have e (i p) (hi : i < ns B) (hp : p < tN (ty B)) : Et s (eo B + (i + ns B * p)) = Ef s B (key B i) p := by
      simp [Et, h.2.2.1 B hB i hi p hp, d i p hi, Nat.mod_eq_of_lt hi]
    simp [e i p hi hp, QE, h.2.2.1 B hB i hi q hq, d i q hi, Nat.mod_eq_of_lt hi, mul_sum]
    --> ⊢ … = ∑ i_1 ∈ range (ns B), Ef s B (key B i) p * (Qn s B i i_1 * Et s (eo B + (i_1 + ns B * q)))
    exact scg fun j hj => by rw [e j q hj hq, mul_assoc]
  --> ⊢ quad (tN (ty B)) (fun i j => kap * rad B * Km (ty B) i j + if i < tn (ty B) then if j < tn (ty B) then rad B ^ 3 * Pm s B i j else 0 else 0) (xv (ty B) fun t => u (X B t)) ≤ en s u B
  have q (A : ℕ → ℕ → ℝ) (x) : quad (tN (ty B)) (fun p q => if p < tn (ty B) then if q < tn (ty B) then A p q else 0 else 0) x = quad (tn (ty B)) A x := by
    simp [quad, sum_lt (H.t.1 _ hT).2.1]
  rw [quad_add, q, quad_mul, quad_mul, en, icel H.g hB (by fun_prop)]; jlin
  --> ⊢ kap * rad B * quad (tN (ty B)) (Km (ty B)) (xv (ty B) fun t => u (X B t)) + rad B ^ 3 * quad (tn (ty B)) (Pm s B) (xv (ty B) fun t => u (X B t)) ≤ rad B ^ 3 * ((kap * J fun x => gradSq u (X B x)) + J fun x => Vt s (lev s B) (X B x) * u (X B x) ^ 2)
  grw [p, v, le_sub_iff_add_le.2 k, tau]
  apply le_of_eq; field_simp; ring
end W
end
end

-- Module Tree
def Tree.Facts : Prop :=
  (∀ «n» : ℕ, «n» < (Numerics.«nc») → (((Numerics.«nlo» «n») = «n») ∧ ((Numerics.«nhi» «n») = («n» + (1 : ℕ))))) ∧
  (∀ «n» : ℕ, «n» < ((Numerics.«nN») + (1 : ℕ)) → ((«n» < (Numerics.«nc»)) ∨ ((∀ «c» : ℕ, «c» < (Numerics.«nch» «n») → (((Numerics.«chd» «n» «c») < «n») ∧ (∀ … (the rest restates the numerics in Lean)
section
noncomputable section
namespace W
open QM Numerics Finset Real
variable {u : Space → ℝ} {s : ℕ}
lemma val0 {B j} (h : tch B j = 0) : val s u B j = 0 := by
  unfold tch at h; split_ifs at h with c
  --> c : ¬j < nK;  h : (∑ f ∈ range 6, if (j - nK) / 64 = ms B f then 1 else 0) = 0
  rw [val, sum_eq_zero]; /-> ⊢ 0 + ∑ p ∈ range (tn (ty B)), (if j < nK then rad B ^ 3 * fc s j B p else 0) * cf (ty B) (fun t => u (X B t)) p = 0 -/ simp [c]
  --> ⊢ ∀ x ∈ range 6, ∑ b ∈ range (mn (ms B x)), fl s (ms B x) j b * Wv u B x (ms B x) b = 0
  intro f hf
  --> f : ℕ;  hf : f ∈ range 6  ⊢ ∑ b ∈ range (mn (ms B f)), fl s (ms B f) j b * Wv u B f (ms B f) b = 0
  have := sum_eq_zero_iff.1 h f hf
  --> this : (if (j - nK) / 64 = ms B f then 1 else 0) = 0
  simp at this; /-> this : ¬(j - nK) / 64 = ms B f -/ simp [fl, c, this]
def Y (s : ℕ) (u : Space → ℝ) (n j : ℕ) := ∑ B ∈ range nc, (mem n B : ℝ) * val s u B j
lemma Ysum {N j : ℕ} {P : ℕ → Prop} [DecidablePred P] {c w k : ℕ → ℕ} (hk : ∀ i < N, P i → k i = j)
    (h : ∀ B < nc, tch B j = 0 ∨ ∑ i ∈ range N, (if P i then mem (c i) B else 0) = w B) :
    ∑ i ∈ range N, (if P i then Y s u (c i) (k i) else 0) = ∑ B ∈ range nc, (w B : ℝ) * val s u B j := by
  trans ∑ i ∈ range N, ∑ B ∈ range nc, (if P i then (mem (c i) B : ℝ) else 0) * val s u B j
  --> ⊢ … = ∑ i ∈ range N, ∑ B ∈ range nc, (if P i then ↑(mem (c i) B) else 0) * val s u B j
  · exact scg fun i hi => by split_ifs with p <;> simp [Y, hk i hi, p]
  --> ⊢ ∑ i ∈ range N, ∑ B ∈ range nc, (if P i then ↑(mem (c i) B) else 0) * val s u B j = …
  rw [sum_comm]; refine scg fun B hB => ?_
  --> B : ℕ;  hB : B < nc
  --> ⊢ ∑ x ∈ range N, (if P x then ↑(mem (c x) B) else 0) * val s u B j = ↑(w B) * val s u B j
  rcases h B hB with e | e
  --> e : tch B j = 0
  · simp [val0 e]
  --> e : (∑ i ∈ range N, if P i then mem (c i) B else 0) = w B
  · rw [← e, ← sum_mul]; push_cast; /-> ⊢ (∑ i ∈ range N, if P i then ↑(mem (c i) B) else 0) * val s u B j = (∑ x ∈ range N, if P x then ↑(mem (c x) B) else 0) * val s u B j -/ rfl
lemma node_le (H : HH) (C : Cell.Facts) (h : Tree.Facts) (hu : ContDiff ℝ (⊤:ℕ∞) u) (hs : s < 2) (n) (hn : n < nN+1) :
    quad (ns n) (Qn s n) (fun r => Y s u n (key n r)) ≤ ∑ B ∈ range nc, (mem n B : ℝ) * en s u B := by
  induction n using Nat.strong_induction_on with | _ n ih =>
  --> ih : ∀ m < n, m < nN + 1 → (quad (ns m) (Qn s m) fun r => Y s u m (key m r)) ≤ ∑ B ∈ range nc, ↑(mem m B) * en s u B
  rcases h.2.1 n hn with l | ⟨a, b, c, d, e, f, p⟩
  --> l : n < nc
  · have this (B) : mem n B = if B = n then 1 else 0 := by simp only [mem, h.1 n l]; /-> ⊢ (if n ≤ B ∧ B < n + 1 then 1 else 0) = if B = n then 1 else 0 -/ exact if_congr (by omega) rfl rfl
    simpa [Y, this, l] using cell_le H C hu hs l
  --> a : ∀ c < nch n, chd n c < n ∧ ∀ r < ns (chd n c), (∑ i ∈ range (ni n), if ic n i = c ∧ ir n i = r then 1 else 0) = 1
  --> b : ∀ i < ni n, ic n i < nch n ∧ ir n i < ns (chd n (ic n i))
  --> c : ∀ B < nc, mem n B = ∑ c ∈ range (nch n), mem (chd n c) B
  --> d : ∀ i < ni n, dst n i ≥ ns n ∨ ik n i = key n (dst n i)
  --> e : ∀ r < ns n, ∀ B < nc, tch B (key n r) = 0 ∨ (∑ i ∈ range (ni n), if dst n i = r then mem (chd n (ic n i)) B else 0) = mem n B
  --> f : ∀ j < ni n, dst n j < ns n ∨ nK ≤ ik n j ∧ ∀ B < nc, tch B (ik n j) = 0 ∨ (∑ i ∈ range (ni n), if ik n i = ik n j then mem (chd n (ic n i)) B else 0) = 1
  --> p : ∀ s < 2, psd (ni n) fun i j => ((if ic n j = ic n i then Qn s (chd n (ic n i)) (ir n i) (ir n j) else 0) + if ns n ≤ dst n i ∧ ik n j = ik n i then 10000000000000000 else 0) - if dst n i < ns n ∧ dst n j < ns n then Qn s n (dst n i) (dst n j) else 0
  let z (i) := Y s u (chd n (ic n i)) (ik n i)
  refine le_of_eq_of_le ?_ ((quad_le (p s hs) z).trans ?_)
  --> ⊢ … = quad (ni n) (fun i j => if dst n i < ns n ∧ dst n j < ns n then Qn s n (dst n i) (dst n j) else 0) z
  · rw [quad_cg (B := Qn s n) (y := fun r => ∑ i ∈ range (ni n), z i * if dst n i = r then 1 else 0) (fun _ _ _ _ => rfl), quad_conj]
    --> ⊢ ∑ a ∈ range (ni n), ∑ b ∈ range (ni n), (z a * ∑ i ∈ range (ns n), ∑ j ∈ range (ns n), (if dst n a = i then 1 else 0) * Qn s n i j * if dst n b = j then 1 else 0) * z b = …
    · refine scg fun i _ => scg fun j _ => ?_
      --> i : ℕ;  x✝¹ : i < ni n;  j : ℕ;  x✝ : j < ni n
      --> ⊢ (z i * ∑ i_1 ∈ range (ns n), ∑ j_1 ∈ range (ns n), (if dst n i = i_1 then 1 else 0) * Qn s n i_1 j_1 * if dst n j = j_1 then 1 else 0) * z j = z i * … i j * z j
      congr 2; simp [ite_and]; /-> ⊢ (if dst n j < ns n then if dst n i < ns n then Qn s n (dst n i) (dst n j) else 0 else 0) = if dst n i < ns n then if dst n j < ns n then Qn s n (dst n i) (dst n j) else 0 else 0 -/ split_ifs <;> rfl
    --> ⊢ ∀ i < ns n, Y s u n (key n i) = ∑ i_1 ∈ range (ni n), z i_1 * if dst n i_1 = i then 1 else 0
    · intro r hr; simp only [mul_ite, mul_one, mul_zero]
      --> r : ℕ;  hr : r < ns n  ⊢ Y s u n (key n r) = ∑ x ∈ range (ni n), if dst n x = r then z x else 0
      exact (Ysum (fun i hi q => by subst q; exact (d i hi).resolve_left (by omega)) (e r hr)).symm
  --> ⊢ quad (ni n) (fun i j => (if ic n j = ic n i then Qn s (chd n (ic n i)) (ir n i) (ir n j) else 0) + if ns n ≤ dst n i ∧ ik n j = ik n i then 10000000000000000 else 0) z ≤ …
  have re (F : ℕ → ℕ → ℝ) : ∑ c ∈ range (nch n), ∑ r ∈ range (ns (chd n c)), F c r = ∑ i ∈ range (ni n), F (ic n i) (ir n i) := by
    rw [scg fun c hc => scg fun r hr => cnt1 ((a c hc).2 r hr) (f := fun _ => F c r) fun _ _ => rfl, scg fun _ _ => sum_comm, sum_comm]
    --> ⊢ (∑ y ∈ range (ni n), ∑ x ∈ range (nch n), ∑ x_1 ∈ range (ns (chd n x)), if ic n y = x ∧ ir n y = x_1 then F x x_1 else 0) = …
    exact scg fun i hi => by simp [ite_and, b i hi]
  rw [quad_add]; refine (add_le_add ?_ (le_of_eq ?_)).trans_eq (add_zero _)
  --> ⊢ quad (ni n) (fun i j => if ic n j = ic n i then … else 0) z ≤ …
  · refine le_of_eq_of_le ?_ ((sle fun c hc => ih _ (a c hc).1 ((a c hc).1.trans hn)).trans_eq ?_)
    --> ⊢ … = ∑ i ∈ range (nch n), quad (ns (chd n i)) (Qn s (chd n i)) fun r => Y s u (chd n i) (key (chd n i) r)
    · unfold quad; rw [re]; refine scg fun i hi => ?_
      --> i : ℕ;  hi : i < ni n
      --> ⊢ ∑ j ∈ range (ni n), z i * … i j * z j = ∑ j ∈ range (ns (chd n (ic n i))), (fun r => Y s u (chd n (ic n i)) (key (chd n (ic n i)) r)) (ir n i) * Qn s (chd n (ic n i)) (ir n i) j * (fun r => Y s u (chd n (ic n i)) (key (chd n (ic n i)) r)) j
      refine (re fun c r => z i * (if c = ic n i then Qn s (chd n (ic n i)) (ir n i) r else 0) * Y s u (chd n c) (key (chd n c) r)).symm.trans ?_
      --> ⊢ ∑ c ∈ range (nch n), ∑ r ∈ range (ns (chd n c)), (z i * if c = ic n i then Qn s (chd n (ic n i)) (ir n i) r else 0) * Y s u (chd n c) (key (chd n c) r) = …
      simp [b i hi, z, ik]
    --> ⊢ ∑ i ∈ range (nch n), ∑ B ∈ range nc, ↑(mem (chd n i) B) * en s u B = ∑ B ∈ range nc, ↑(mem n B) * en s u B
    · rw [sum_comm]; /-> ⊢ ∑ y ∈ range nc, ∑ x ∈ range (nch n), ↑(mem (chd n x) y) * en s u y = ∑ B ∈ range nc, ↑(mem n B) * en s u B -/ exact scg fun B hB => by rw [c B hB, Nat.cast_sum, sum_mul]
  --> ⊢ quad (ni n) (fun i j => if ns n ≤ dst n i ∧ ik n j = ik n i then 10000000000000000 else 0) z = 0
  · refine sum_eq_zero fun i hi => ?_
    --> i : ℕ;  hi : i ∈ range (ni n)  ⊢ ∑ j ∈ range (ni n), z i * … i j * z j = 0
    rcases f i (mem_range.1 hi) with l | ⟨l, k⟩
    --> l : dst n i < ns n
    · simp [l.not_ge]
    --> l : nK ≤ ik n i
    --> k : ∀ B < nc, tch B (ik n i) = 0 ∨ (∑ i_1 ∈ range (ni n), if ik n i_1 = ik n i then mem (chd n (ic n i_1)) B else 0) = 1
    have := Ysum (s := s) (u := u) (k := ik n) (w := fun _ => 1) (fun _ _ q => q) k
    --> this : (∑ i_1 ∈ range (ni n), if ik n i_1 = ik n i then Y s u (chd n (ic n i_1)) (ik n i_1) else 0) = ∑ B ∈ range nc, ↑1 * val s u B (ik n i)
    simp only [Nat.cast_one, one_mul, val_sum H hu.continuous, if_neg l.not_gt] at this
    --> this : (∑ i_1 ∈ range (ni n), if ik n i_1 = ik n i then Y s u (chd n (ic n i_1)) (ik n i_1) else 0) = 0
    by_cases q : ns n ≤ dst n i; swap; /-> q : ¬ns n ≤ dst n i -/ simp [q]
    --> q : ns n ≤ dst n i
    simp only [q, true_and, mul_ite, ite_mul, mul_zero, zero_mul, ← sum_filter, ← mul_sum] at this ⊢
    --> this : ∑ a ∈ range (ni n) with ik n a = ik n i, Y s u (chd n (ic n a)) (ik n a) = 0
    --> ⊢ z i * 10000000000000000 * ∑ i ∈ range (ni n) with ik n i = ik n i, z i = 0
    exact mul_eq_zero_of_right _ this
lemma root_le (H : HH) (C : Cell.Facts) (h : Tree.Facts) (hu : ContDiff ℝ (⊤:ℕ∞) u) (hs : s < 2) :
    0 ≤ ∑ B ∈ range nc, en s u B + ∑ k ∈ range nK, (∫ x, orb s k x * u x)^2 := by
  have a := node_le H C h hu hs nN (by omega)
  --> a : (quad (ns nN) (Qn s nN) fun r => Y s u nN (key nN r)) ≤ ∑ B ∈ range nc, ↑(mem nN B) * en s u B
  obtain ⟨l, m, n, k⟩ := h.2.2.1
  --> l : nlo nN = 0;  m : nhi nN = nc;  n : ns nN = nK;  k : ∀ r < nK, key nN r = r
  have e (f : ℕ → ℝ) : ∑ B ∈ range nc, (mem nN B : ℝ) * f B = ∑ B ∈ range nc, f B := scg fun B hB => by simp [mem, l, m, hB]
  have p : 0 ≤ quad _ _ _ := h.2.2.2.1 s hs fun k => ∫ x, orb s k x * u x
  --> p : 0 ≤ quad nK (fun i j => Qn s nN i j + if i = j then 1 else 0) fun i => ∫ (x : Space), orb s i x * u x
  rw [e, n, quad_cg (B := Qn s nN) (y := fun k => ∫ x, orb s k x * u x) (fun _ _ _ _ => rfl) fun i hi => by rw [Y, e, k i hi, val_sum H hu.continuous, if_pos hi]] at a
  --> a : (quad nK (Qn s nN) fun k => ∫ (x : Space), orb s k x * u x) ≤ ∑ B ∈ range nc, en s u B
  rw [quad_add, quad_diagonal] at p; simp only [one_mul] at p; /-> p : 0 ≤ (quad nK (Qn s nN) …) + ∑ x ∈ range nK, (∫ (x_1 : Space), orb s x x_1 * u x_1) ^ 2 -/ linarith
end W
end
end

-- Module Ext
def Ext.Facts : Prop :=
  (∀ «i» : ℕ, «i» < ((Numerics.«nE») + (1 : ℕ)) → (∀ «j» : ℕ, «j» < ((Numerics.«nE») + (1 : ℕ)) → (∀ «k» : ℕ, «k» < ((Numerics.«nE») + (1 : ℕ)) → (∀ «s» : ℕ, «s» < (2 : ℕ) → ((((Numerics.«ins» (0 : ℕ) «i») = (1 : ℕ)) ∧ (((Numerics.«ins» (1 : ℕ) «j») = (1 : ℕ)) ∧ … (the rest restates the numerics in Lean)
section
noncomputable section
namespace W
open QM Numerics Finset Real
variable {u : Space → ℝ} {s : ℕ}
lemma loc (f : ℕ → ℝ) (x : ℝ) (n : ℕ) : ∃ i < n+1, (i = 0 ∨ f i ≤ x) ∧ (i = n ∨ x < f (i+1)) := by
  induction n with
  --> ⊢ ∃ i < 0 + 1, (i = 0 ∨ f i ≤ x) ∧ (i = 0 ∨ x < f (i + 1))
  | zero => exact ⟨0, by simp⟩
  | succ n ih =>
    --> ih : ∃ i < n + 1, (i = 0 ∨ f i ≤ x) ∧ (i = n ∨ x < f (i + 1))
    --> ⊢ ∃ i < n + 1 + 1, (i = 0 ∨ f i ≤ x) ∧ (i = n + 1 ∨ x < f (i + 1))
    obtain ⟨i, a, b, c⟩ := ih
    --> i : ℕ;  a : i < n + 1;  b : i = 0 ∨ f i ≤ x;  c : i = n ∨ x < f (i + 1)
    rcases le_or_gt (f (n+1)) x with h | h
    --> h : f (n + 1) ≤ x
    · exact ⟨n+1, by simp [h]⟩
    --> h : x < f (n + 1)
    · exact ⟨i, by omega, b, .inr (c.elim (· ▸ h) id)⟩
lemma ext_V (H : HH) (h : Ext.Facts) (hs : s < 2) {x} (hx : x ∉ cel nc) : mu s ≤ thr s + Vg s (lev s nc) x := by
  choose i l a b using fun d : Fin 3 => loc (ex d) (x d) nE
  --> i : Fin 3 → ℕ;  l : ∀ (d : Fin 3), i d < nE + 1
  --> a : ∀ (d : Fin 3), i d = 0 ∨ ex (↑d) (i d) ≤ x.ofLp d
  --> b : ∀ (d : Fin 3), i d = nE ∨ x.ofLp d < ex (↑d) (i d + 1)
  rcases h.1 _ (l 0) _ (l 1) _ (l 2) s hs with c | c
  --> c : ins 0 (i 0) = 1 ∧ ins 1 (i 1) = 1 ∧ ins 2 (i 2) = 1
  · refine (hx fun d => ?_).elim
    --> d : Fin 3  ⊢ x.ofLp d ∈ Set.Ico ((fun d => co (↑d) (blo nc ↑d)) d) ((fun d => co (↑d) (bhi nc ↑d)) d)
    have : ins d (i d) = 1 := by fin_cases d; /-> ⊢ ins (↑((fun i => i) ⟨0, ⋯⟩)) (i ((fun i => i) ⟨0, ⋯⟩)) = 1 -/ exacts [c.1, c.2.1, c.2.2]
    simp only [ins, ite_eq_left_iff, zero_ne_one, imp_false, not_not] at this
    --> this : i d ≠ 0 ∧ i d ≠ nE ∧ 4000000 ≤ eb (↑d) (i d) ∧ eb (↑d) (i d + 1) ≤ 4000000 + bhi nc ↑d
    obtain ⟨p, q, r, t⟩ := this
    --> p : i d ≠ 0;  q : i d ≠ nE;  r : 4000000 ≤ eb (↑d) (i d);  t : eb (↑d) (i d + 1) ≤ 4000000 + bhi nc ↑d
    have a := (a d).resolve_left p; have b := (b d).resolve_left q; have := un_pos
    --> a : ex (↑d) (i d) ≤ x.ofLp d;  b : x.ofLp d < ex (↑d) (i d + 1);  this : 0 < un
    rify at r t
    --> r : 4000000 ≤ ↑(eb (↑d) (i d));  t : ↑(eb (↑d) (i d + 1)) ≤ 4000000 + ↑(bhi nc ↑d)
    simp only [ex, co, blo, if_true, Nat.cast_zero, Set.mem_Ico] at a b ⊢; /-> a : org ↑d + un * (↑(eb (↑d) (i d)) - 4000000) ≤ x.ofLp d;  b : x.ofLp d < org ↑d + un * (↑(eb (↑d) (i d + 1)) - 4000000)  ⊢ org ↑d + un * 0 ≤ x.ofLp d ∧ x.ofLp d < org ↑d + un * ↑(bhi nc ↑d) -/ constructor <;> nlinarith
  --> c : mu s ≤ thr s + v0 s (lev s nc) + ∑ g ∈ range nv, if vc s (lev s nc) g = 0 then 0 else min (vc s (lev s nc) g * (el 0 (i 0) g * el 1 (i 1) g * el 2 (i 2) g)) (vc s (lev s nc) g * (eu 0 (i 0) g * eu 1 (i 1) g * eu 2 (i 2) g))
  rw [Vg, ← add_assoc]; refine c.trans (add_le_add le_rfl (sle fun g hg => ?_))
  --> g : ℕ;  hg : g < nv
  --> ⊢ (if vc s (lev s nc) g = 0 then 0 else min (vc s (lev s nc) g * (el 0 (i 0) g * el 1 (i 1) g * el 2 (i 2) g)) (vc s (lev s nc) g * (eu 0 (i 0) g * eu 1 (i 1) g * eu 2 (i 2) g))) ≤ vc s (lev s nc) g * GG g x
  split_ifs with z; /-> z : vc s (lev s nc) g = 0  ⊢ 0 ≤ vc s (lev s nc) g * GG g x -/ simp [z]
  --> z : ¬vc s (lev s nc) g = 0  ⊢ … ≤ vc s (lev s nc) g * GG g x
  have p := H.a.1 g (hg.trans_le H.p.1)
  --> p : 0 < ga g
  have e : GG g x = ∏ d : Fin 3, exp (-ga g * (x d - cX (gC g) d)^2) := by simp only [GG, nsq, mul_sum, exp_sum, pt_ap]
  rw [e]; apply min_mul
  --> ⊢ el 0 (i 0) g * el 1 (i 1) g * el 2 (i 2) g ≤ ∏ d, rexp (-ga g * (x.ofLp d - cX (gC g) ↑d) ^ 2)
  · refine (Fin.prod_univ_three fun d => el d (i d) g).ge.trans (prod_le_prod (fun d _ => by unfold el; positivity) fun d _ => ?_)
    --> d : Fin 3;  x✝ : d ∈ univ  ⊢ el (↑d) (i d) g ≤ rexp (-ga g * (x.ofLp d - cX (gC g) ↑d) ^ 2)
    unfold el; split_ifs with z; /-> z : i d = 0 ∨ i d = nE  ⊢ 0 ≤ rexp (-ga g * (x.ofLp d - cX (gC g) ↑d) ^ 2) -/ positivity
    --> z : ¬(i d = 0 ∨ i d = nE)
    --> ⊢ rexp (-ga g * max (cX (gC g) ↑d - ex (↑d) (i d)) (ex (↑d) (i d + 1) - cX (gC g) ↑d) ^ 2) ≤ …
    rw [exp_le_exp, neg_mul, neg_mul, neg_le_neg_iff, ← sq_abs (_ - _)]; gcongr
    --> ⊢ |x.ofLp d - cX (gC g) ↑d| ≤ max (cX (gC g) ↑d - ex (↑d) (i d)) (ex (↑d) (i d + 1) - cX (gC g) ↑d)
    have a := a d; have b := b d; clear * - a b z; /-> a : i d = 0 ∨ ex (↑d) (i d) ≤ x.ofLp d;  b : i d = nE ∨ x.ofLp d < ex (↑d) (i d + 1) -/ grind
  --> ⊢ ∏ d, rexp (-ga g * (x.ofLp d - cX (gC g) ↑d) ^ 2) ≤ eu 0 (i 0) g * eu 1 (i 1) g * eu 2 (i 2) g
  · refine (prod_le_prod (fun d _ => (exp_pos _).le) fun d _ => ?_).trans (Fin.prod_univ_three fun d => eu d (i d) g).le
    --> d : Fin 3;  x✝ : d ∈ univ  ⊢ rexp (-ga g * (x.ofLp d - cX (gC g) ↑d) ^ 2) ≤ eu (↑d) (i d) g
    rw [eu, exp_le_exp, neg_mul, neg_le_neg_iff, ← sq_abs (_ - _)]; refine min_le_of_right_le ?_; gcongr
    --> ⊢ max 0 (max (if i d = 0 then 0 else ex (↑d) (i d) - cX (gC g) ↑d) (if i d = nE then 0 else cX (gC g) ↑d - ex (↑d) (i d + 1))) ≤ |x.ofLp d - cX (gC g) ↑d|
    have a := a d; have b := b d; clear * - a b; grind
def bF (s : ℕ) (y : ℝ) := sin (1.8*y) * (bt s 0 + bt s 1 * cos (1.8*y) + bt s 2 * cos (1.8*y)^2)
lemma barta (h : Ext.Facts) (hs : s < 2) (y) : ∃ D, HasDerivAt (bF s) D y ∧ thr s ≤ kap * (D - bF s y ^ 2) + lam s * cos (1.8*y) := by
  have l := (hasDerivAt_id' y).const_mul (1.8:ℝ)
  --> l : HasDerivAt (fun y => 1.8 * y) (1.8 * 1) y
  refine ⟨_, l.sin.fun_mul (((l.cos.const_mul _).const_add _).fun_add ((l.cos.fun_pow 2).const_mul _)), ?_⟩
  --> ⊢ thr s ≤ kap * (cos (1.8 * y) * (1.8 * 1) * (bt s 0 + bt s 1 * cos (1.8 * y) + bt s 2 * cos (1.8 * y) ^ 2) + sin (1.8 * y) * (bt s 1 * (-sin (1.8 * y) * (1.8 * 1)) + bt s 2 * (↑2 * cos (1.8 * y) ^ (2 - 1) * (-sin (1.8 * y) * (1.8 * 1)))) - bF s y ^ 2) + lam s * cos (1.8 * y)
  have e := sin_sq (1.8*y)
  --> e : sin (1.8 * y) ^ 2 = 1 - cos (1.8 * y) ^ 2
  have p : thr s ≤ ∑ k ∈ range 7, bp s k * cos (1.8*y)^k := by
    obtain ⟨i, hi, a, b⟩ := exists_mesh_cell (fun i => (i:ℝ)/4000) (m := 4000) (x := |cos (1.8*y)|) (by omega) (by simp [abs_cos_le_one])
    --> i : ℕ;  hi : i < 4000;  a : ↑i / 4000 ≤ |cos (1.8 * y)|;  b : |cos (1.8 * y)| ≤ ↑(i + 1) / 4000
    obtain ⟨e, he, q⟩ : ∃ e < 2, cos (1.8*y) = sg e * |cos (1.8*y)| := by
      rcases abs_choice (cos (1.8*y)) with q | q
      --> q : |cos (1.8 * y)| = cos (1.8 * y)
      exacts [⟨1, by simp [q, sg]⟩, ⟨0, by simp [q, sg]⟩]
    refine (h.2.1 s hs e he i hi).trans (sle fun k _ => ?_)
    --> k : ℕ;  x✝ : k < 7
    --> ⊢ min (bp s k * sg e ^ k * (↑i / 4000) ^ k) (bp s k * sg e ^ k * (↑(i + 1) / 4000) ^ k) ≤ bp s k * cos (1.8 * y) ^ k
    rw [q, mul_pow, ← mul_assoc]
    --> ⊢ … ≤ bp s k * sg e ^ k * |cos (1.8 * y)| ^ k
    exact min_mul (pow_le_pow_left₀ (by positivity) a k) (pow_le_pow_left₀ (by positivity) b k)
  simp [sum_range_succ, bp] at p
  simp only [bF]
  --> ⊢ thr s ≤ kap * (… - (sin (1.8 * y) * (bt s 0 + bt s 1 * cos (1.8 * y) + bt s 2 * cos (1.8 * y) ^ 2)) ^ 2) + lam s * cos (1.8 * y)
  generalize bt s 0 = a, bt s 1 = b, bt s 2 = c, sin (1.8*y) = S, cos (1.8*y) = C at *
  --> a b c S C : ℝ;  e : S ^ 2 = 1 - C ^ 2
  --> p : thr s ≤ kap * (-(1.8 * b) - a ^ 2) + (lam s + kap * (1.8 * (a - 2 * c) - 2 * a * b)) * C + kap * (3.6 * b - b ^ 2 - 2 * a * c + a ^ 2) * C ^ 2 + kap * (5.4 * c - 2 * b * c + 2 * a * b) * C ^ 3 + kap * (b ^ 2 + 2 * a * c - c ^ 2) * C ^ 4 + kap * (2 * b * c) * C ^ 5 + kap * c ^ 2 * C ^ 6
  --> ⊢ thr s ≤ kap * (C * (1.8 * 1) * (a + b * C + c * C ^ 2) + S * (b * (-S * (1.8 * 1)) + c * (↑2 * C ^ (2 - 1) * (-S * (1.8 * 1)))) - (S * (a + b * C + c * C ^ 2)) ^ 2) + lam s * C
  simp only [Nat.cast_ofNat, Nat.add_one_sub_one]
  --> ⊢ thr s ≤ kap * (… + S * (b * (-S * (1.8 * 1)) + c * (2 * C ^ 1 * (-S * (1.8 * 1)))) - (S * (a + b * C + c * C ^ 2)) ^ 2) + lam s * C
  linear_combination p + kap*(1.8*(b+2*c*C)+(a+b*C+c*C^2)^2) * e
def Vp (s : ℕ) (x : Space) := Vt s (lev s (cOf x)) x
lemma Vp_slow (H : HH) (s) : Slow (Vp s) := by
  have a := slow_c fun B => v0 s (lev s B)
  --> a : Slow fun x => v0 s (lev s (cOf x))
  have b : Slow fun x => ∑ g ∈ range nv, vc s (lev s (cOf x)) g * GG g x :=
    Slow.sum _ fun g hg => (slow_c fun B => vc s (lev s B) g).mul (GG_rapid (H.a.1 g ((mem_range.1 hg).trans_le H.p.1))).slow
  exact ((a.add b).add (by fun_prop)).sub (.const _)
lemma one_le (H : HH) (C : Cell.Facts) (T : Tree.Facts) (h : Ext.Facts) (hs : s < 2) (hu : Test u) :
    0 ≤ kap * (∫ x, gradSq u x) + (∫ x, Vp s x * u x ^ 2) + ∑ k ∈ range nK, (∫ x, orb s k x * u x)^2 := by
  have := Vp_slow H s
  --> this : Slow (Vp s)
  have ig : Integrable (gradSq u) := by unfold gradSq; /-> ⊢ Integrable (fun x => ∑ k, pd (unit k) u x ^ 2) volume -/ fun_prop
  have I := (ig.const_mul kap).fun_add (g := fun x => Vp s x * u x ^ 2) (by fun_prop)
  --> I : Integrable (fun i => kap * gradSq u i + Vp s i * u i ^ 2) volume
  rw [← integral_const_mul, ← integral_add (ig.const_mul _) (by fun_prop), isplit H.g I]
  --> ⊢ 0 ≤ ((∑ B ∈ range nc, ∫ (x : Space) in cel B, kap * gradSq u x + Vp s x * u x ^ 2) + ∫ (x : Space) in (cel nc)ᶜ, kap * gradSq u x + Vp s x * u x ^ 2) + …
  refine (root_le H C T hu.smooth hs).trans (add_le_add (le_add_of_le_of_nonneg (sle fun B hB => le_of_eq ?_) ?_) le_rfl)
  --> B : ℕ;  hB : B < nc  ⊢ en s u B = ∫ (x : Space) in cel B, kap * gradSq u x + Vp s x * u x ^ 2
  · exact setIntegral_congr_fun (cel_m B) fun x hx => by simp only [Vp, cOf_eq H.g hB hx]
  --> ⊢ 0 ≤ ∫ (x : Space) in (cel nc)ᶜ, kap * gradSq u x + Vp s x * u x ^ 2
  let w (x : Space) := bF s (x 1) * u x * u x
  have sm := hu.smooth; have df := sm.differentiable (by simp)
  --> sm : ContDiff ℝ (↑⊤) u;  df : Differentiable ℝ u
  have tw : Test w := ⟨by unfold w bF; fun_prop, hu.compact.mul_left⟩
  have iw := (tw.pd (unit 1)).integrable
  --> iw : Integrable (pd (unit 1) w) volume
  have z : ∫ x in (cel nc)ᶜ, pd (unit 1) w x = 0 := by
    have a : bF s (co 1 (blo nc 1)) = 0 := mul_eq_zero_of_left (sin_eq_zero_iff.2 ⟨-6, by simp [co, blo, org, pick3]; ring⟩) _
    have b : bF s (co 1 (bhi nc 1)) = 0 := mul_eq_zero_of_left (sin_eq_zero_iff.2 ⟨6, by simp [co, bhi, org, pick3, un]; ring⟩) _
    rw [setIntegral_compl (cel_m _) iw, integral_pd tw.trial, cel, nbox, ftc tw.smooth _ _ _ (co_mono _ (by simp [blo, bhi]))]
    --> ⊢ 0 - ∫ (x : Space) in cuboid (fun d => co (↑d) (blo nc ↑d)) fun d => co (↑d) (bhi nc ↑d), (co (↑1) (bhi nc ↑1) - co (↑1) (blo nc ↑1))⁻¹ * (w (upd 1 (co (↑1) (bhi nc ↑1)) x) - w (upd 1 (co (↑1) (blo nc ↑1)) x)) = 0
    simp [w, upd_ap, a, b]
  refine le_of_eq_of_le (by rw [integral_const_mul, z, mul_zero]) (setIntegral_mono_on (iw.const_mul (-kap)).integrableOn I.integrableOn (cel_m _).compl fun x hx => ?_)
  --> x : Space;  hx : x ∈ (cel nc)ᶜ  ⊢ -kap * pd (unit 1) w x ≤ kap * gradSq u x + Vp s x * u x ^ 2
  obtain ⟨D, d, e⟩ := barta h hs (x 1)
  --> D : ℝ;  d : HasDerivAt (bF s) D (x.ofLp 1)
  --> e : thr s ≤ kap * (D - bF s (x.ofLp 1) ^ 2) + lam s * cos (1.8 * x.ofLp 1)
  have v := ext_V H h hs hx
  --> v : mu s ≤ thr s + Vg s (lev s nc) x
  have db : Differentiable ℝ (bF s) := by unfold bF; /-> ⊢ Differentiable ℝ fun y => sin (1.8 * y) * (bt s 0 + bt s 1 * cos (1.8 * y) + bt s 2 * cos (1.8 * y) ^ 2) -/ fun_prop
  have : pd (unit 1) (fun x : Space => bF s (x 1)) x = D := by rw [pd_comp (f := fun x : Space => x 1) d (by fun_prop), pd_coord]; /-> ⊢ (D * if 1 = 1 then 1 else 0) = D -/ simp
  simp (disch := fun_prop) only [w, pd_mul, this, Vp, cOf_out H.g hx, Vt, gradSq, Fin.sum_univ_three]
  --> ⊢ -kap * ((D * u x + bF s (x.ofLp 1) * pd (unit 1) u x) * u x + bF s (x.ofLp 1) * u x * pd (unit 1) u x) ≤ kap * (pd (unit 0) u x ^ 2 + pd (unit 1) u x ^ 2 + pd (unit 2) u x ^ 2) + (Vg s (lev s nc) x + lam s * cos (1.8 * x.ofLp 1) - mu s) * u x ^ 2
  have k := C.1
  --> k : 0 < kap
  have : 0 ≤ kap * (pd (unit 0) u x^2 + pd (unit 2) u x^2 + (pd (unit 1) u x + bF s (x 1) * u x)^2) := by positivity
  linear_combination this + u x^2 * e + u x^2 * v
end W
end
end

-- Module Rad
def Rad.Facts : Prop :=
  (((9 : ℕ) ≤ (Numerics.«nA»)) ∧ ((∀ «g» : ℕ, «g» < (Numerics.«nv») → ((Numerics.«gC» «g») < (Numerics.«nA»))) ∧ ((∀ «A» : ℕ, «A» < (9 : ℕ) → ((0 : ℝ) < (Numerics.«eps» «A»))) ∧ (((Numerics.«kap») + ((∑ «A» ∈ Finset.range (9 : ℕ), (Numerics.«eps» «A»)) * (4 : ℝ))) ≤ ((1 : ℝ) … (the rest restates the numerics in Lean)
section
noncomputable section
namespace W
open QM Numerics Finset Real
variable {s : ℕ}
lemma mite {r n f P} (c : Prop) [Decidable c] (h : c → Minorant r n f P) : Minorant r n (fun x => if c then f x else 0) fun r R k => if c then P r R k else 0 := by
  by_cases p : c
  --> p : c
  · simpa [p] using h p
  --> p : ¬c
  · simp [p, Minorant]
lemma dsq_eq (A C) : dsq A C = ‖pt (cX A) - pt (cX C)‖^2 := by simp [nsq, dsq, sum_range]
def wx (s : ℕ) (x : Space) := wd (lev s (cOf x))
def vv (s : ℕ) (x : Space) := Vp s x - ∑ A ∈ range 9, eps A * (1 / ‖x - pt (nX A)‖^2)
lemma lev_lt (h : Rad.Facts) (hs : s < 2) (x) : lev s (cOf x) < nL := h.2.2.1 s hs _ (Nat.lt_succ_of_le (cOf_le x))
lemma rad_le (H : HH) (h : Rad.Facts) (hs : s < 2) : ∀ᵐ x : Space, vv s x + mu s ≤
    (∑ a ∈ range nq, qq s a * softCoulomb (1/√(wx s x + qv s a)) ‖x - pt (cX (qA s a))‖ - 1/√(2*π*wx s x)) - ∑ a ∈ range 9, nZ a / ‖x - pt (nX a)‖ + lam s * cos (1.8 * x 1) := by
  filter_upwards [ae_all_iff.2 fun A : ℕ => volume.ae_ne (pt (cX A))] with x hx
  --> x : Space;  hx : ∀ (i : ℕ), x ≠ pt (cX i)
  have hl := lev_lt h hs x
  --> hl : lev s (cOf x) < nL
  obtain ⟨⟨a, b, c, -⟩, d, -, e, f, g, -⟩ := h
  --> a : 9 ≤ nA;  b : ∀ g < nv, gC g < nA;  c : ∀ A < 9, 0 < eps A
  --> d : ∀ s < 2, ∀ a < nq, 0 < qv s a ∧ qA s a < nA
  --> e : ∀ s < 2, ∀ l < nL, 0 < wd l ∧ v0 s l ≤ ∑ A ∈ range nA, rb s l A - 1 / √(2 * π * wd l)
  --> f : ∀ A < nA, 0 < rm A ∧ rg A 0 = 0 ∧ rg A (rm A) = 0
  --> g : ∀ l < nL, ∀ s < 2, ∀ A < nA, ∀ i < rm A, rb s l A ≤ RP s l A (rg A i) (rg A (i + 1)) 0 + ∑ k ∈ range 5, min 0 (RP s l A (rg A i) (rg A (i + 1)) (k + 1))
  unfold vv Vp Vt Vg wx
  --> ⊢ v0 s (lev s (cOf x)) + ∑ g ∈ range nv, vc s (lev s (cOf x)) g * GG g x + lam s * cos (1.8 * x.ofLp 1) - mu s - ∑ A ∈ range 9, eps A * (1 / ‖x - pt (nX A)‖ ^ 2) + mu s ≤ ∑ a ∈ range nq, qq s a * softCoulomb (1 / √(wd (lev s (cOf x)) + qv s a)) ‖x - pt (cX (qA s a))‖ - 1 / √(2 * π * wd (lev s (cOf x))) - … + lam s * cos (1.8 * x.ofLp 1)
  generalize lev s (cOf x) = l at *
  --> l : ℕ;  hl : l < nL
  --> ⊢ v0 s l + ∑ g ∈ range nv, vc s l g * GG g x + lam s * cos (1.8 * x.ofLp 1) - mu s - … + mu s ≤ ∑ a ∈ range nq, qq s a * softCoulomb (1 / √(wd l + qv s a)) ‖x - pt (cX (qA s a))‖ - 1 / √(2 * π * wd l) - … + lam s * cos (1.8 * x.ofLp 1)
  have := sle fun A (hA : A < nA) => (((mite (A < 9) fun p => minorant_poles (n := 5) (eps A) (-nZ A) (.inl (c A p))).add
    (.sum fun a (_ : a < nq) => mite (qA s a = A) fun _ => minorant_soft (qq s a) (1/√(wd l + qv s a)))).add
    (.sum fun g (hg : g < nv) => mite (gC g = A) fun _ => minorant_gaussian (-vc s l g) (H.a.1 g (hg.trans_le H.p.1)).le)).le
      (g := rg A) (g l hl s hs A hA) (f A hA).1 (f A hA).2.1.ge (norm_sub_pos_iff.2 (hx A)) ((f A hA).2.1.trans_le (norm_nonneg _)) (.inl (f A hA).2.2)
  --> this : ∑ i ∈ range nA, rb s l i ≤ ∑ i ∈ range nA, (((if i < 9 then eps i / ‖x - pt (cX i)‖ ^ 2 + -nZ i / ‖x - pt (cX i)‖ else 0) + ∑ j ∈ range nq, if qA s j = i then qq s j * softCoulomb (1 / √(wd l + qv s j)) ‖x - pt (cX i)‖ else 0) + ∑ j ∈ range nv, if gC j = i then -vc s l j * rexp (-ga j * ‖x - pt (cX i)‖ ^ 2) else 0)
  have k (n) (c : ℕ → ℕ) (hc : ∀ i < n, c i < nA) (F : ℕ → ℕ → ℝ) : ∑ A ∈ range nA, ∑ i ∈ range n, (if c i = A then F A i else 0) = ∑ i ∈ range n, F (c i) i := by
    rw [sum_comm]; /-> ⊢ (∑ y ∈ range n, ∑ x ∈ range nA, if c y = x then F x y else 0) = ∑ i ∈ range n, F (c i) i -/ exact scg fun i hi => by simp [hc i hi]
  rw [sum_add_distrib, sum_add_distrib, sum_lt a, k _ _ b, k _ _ fun a ha => (d s hs a ha).2,
    scg (n := 9) fun A hA => by rw [show cX A = nX A from funext fun _ => if_pos hA]] at this
  --> this : ∑ i ∈ range nA, rb s l i ≤ ∑ i ∈ range 9, (eps i / ‖x - pt (nX i)‖ ^ 2 + -nZ i / ‖x - pt (nX i)‖) + ∑ i ∈ range nq, qq s i * softCoulomb (1 / √(wd l + qv s i)) ‖x - pt (cX (qA s i))‖ + ∑ i ∈ range nv, -vc s l i * rexp (-ga i * ‖x - pt (cX (gC i))‖ ^ 2)
  simp only [sum_add_distrib, neg_div, neg_mul, sum_neg_distrib, GG, mul_one_div] at this ⊢
  --> this : ∑ i ∈ range nA, rb s l i ≤ ∑ x_1 ∈ range 9, eps x_1 / ‖x - pt (nX x_1)‖ ^ 2 + -∑ x_1 ∈ range 9, nZ x_1 / ‖x - pt (nX x_1)‖ + … + -∑ x_1 ∈ range nv, vc s l x_1 * rexp (-(ga x_1 * ‖x - pt (cX (gC x_1))‖ ^ 2))
  --> ⊢ v0 s l + ∑ x_1 ∈ range nv, vc s l x_1 * rexp (-(ga x_1 * ‖x - pt (cX (gC x_1))‖ ^ 2)) + lam s * cos (1.8 * x.ofLp 1) - mu s - ∑ x_1 ∈ range 9, eps x_1 / ‖x - pt (nX x_1)‖ ^ 2 + mu s ≤ …
  linarith [(e s hs l hl).2]
lemma ons (H : HH) (h : Rad.Facts) (hs : s < 2) : ∀ᵐ x : Config 23, ∑ i, vv s (x i) + (23 * mu s - Jq s / 2 + Enn) +
    ∑ i, ∑ j ∈ Iio i, (1/‖x i - x j‖ - softCoulomb (1/√(wx s (x i) + wx s (x j))) ‖x i - x j‖) ≤ (molecule 23 12 nuclei).potential x + lam s * ∑ i, cos (1.8 * x i 1) := by
  filter_upwards [ae_all_iff.2 fun i : Fin 23 => ae_particle (rad_le H h hs) i] with x hx
  --> x : Config 23
  --> hx : ∀ (i : Fin 23), vv s (x i) + mu s ≤ ∑ a ∈ range nq, qq s a * softCoulomb (1 / √(wx s (x i) + qv s a)) ‖x i - pt (cX (qA s a))‖ - 1 / √(2 * π * wx s (x i)) - ∑ a ∈ range 9, nZ a / ‖x i - pt (nX a)‖ + lam s * cos (1.8 * (x i).ofLp 1)
  have a := sum_le_sum fun i (_ : i ∈ univ) => hx i
  --> a : ∑ i, (vv s (x i) + mu s) ≤ ∑ i, (∑ a ∈ range nq, qq s a * softCoulomb (1 / √(wx s (x i) + qv s a)) ‖x i - pt (cX (qA s a))‖ - 1 / √(2 * π * wx s (x i)) - ∑ a ∈ range 9, nZ a / ‖x i - pt (nX a)‖ + lam s * cos (1.8 * (x i).ofLp 1))
  have b := onsager_clouds x (w := fun i => wx s (x i)) (fun i => (h.2.2.2.1 s hs _ (lev_lt h hs _)).1) (range nq) (qq s) (fun a => pt (cX (qA s a))) (v := qv s) fun a ha => (h.2.1 s hs a (mem_range.1 ha)).1
  --> b : ∑ i, (∑ a ∈ range nq, qq s a * softCoulomb (1 / √(wx s (x i) + qv s a)) ‖x i - pt (cX (qA s a))‖ - 1 / √(2 * π * wx s (x i))) - (∑ a ∈ range nq, ∑ b ∈ range nq, qq s a * softCoulomb (1 / √(qv s a + qv s b)) ‖pt (cX (qA s a)) - pt (cX (qA s b))‖ * qq s b) / 2 ≤ ∑ i, ∑ j < i, softCoulomb (1 / √(wx s (x i) + wx s (x j))) ‖x i - x j‖
  simp only [Jq, soft, dsq_eq, ← softCoulomb_eq_boys, molecule, coulomb, nuc_sum, enn_eq, sum_add_distrib, sum_sub_distrib, ← mul_sum, sum_const, card_univ, Fintype.card_fin, nsmul_eq_mul, Nat.cast_ofNat] at a b ⊢
  --> a : ∑ x_1, vv s (x x_1) + 23 * mu s ≤ ∑ x_1, ∑ a ∈ range nq, qq s a * softCoulomb (1 / √(wx s (x x_1) + qv s a)) ‖x x_1 - pt (cX (qA s a))‖ - ∑ x_1, 1 / √(2 * π * wx s (x x_1)) - ∑ x_1, ∑ a ∈ range 9, nZ a / ‖x x_1 - pt (nX a)‖ + lam s * ∑ i, cos (1.8 * (x i).ofLp 1)
  --> b : ∑ x_1, ∑ a ∈ range nq, qq s a * softCoulomb (1 / √(wx s (x x_1) + qv s a)) ‖x x_1 - pt (cX (qA s a))‖ - ∑ x_1, 1 / √(2 * π * wx s (x x_1)) - … ≤ …
  --> ⊢ ∑ i, vv s (x i) + (23 * mu s - (∑ x ∈ range nq, ∑ x_1 ∈ range nq, qq s x * softCoulomb (1 / √(qv s x + qv s x_1)) ‖pt (cX (qA s x)) - pt (cX (qA s x_1))‖ * qq s x_1) / 2 + Enn) + (∑ x_1, ∑ x_2 < x_1, 1 / ‖x x_1 - x x_2‖ - ∑ x_1, ∑ x_2 < x_1, softCoulomb (1 / √(wx s (x x_1) + wx s (x x_2))) ‖x x_1 - x x_2‖) ≤ ∑ x_1, ∑ j < x_1, 1 / ‖x x_1 - x j‖ - ∑ x_1, ∑ a ∈ range 9, nZ a / ‖x x_1 - pt (nX a)‖ + Enn + …
  linarith
end W
end
end

-- Module Fk
section
noncomputable section
namespace W
open QM Numerics Finset Real
open Fock
variable {χ η f g : Space → ℝ} {Ψ : Fock} {n m o : ℝ}
lemma car (s) (hf : Rapid f) (hg : Rapid g) (u w : Fock) :
    inner ℝ (destroy s f u) (destroy s g w) = (∫ y, g y * f y) * inner ℝ u w - inner ℝ (create s g u) (create s f w) := by
  rw [inner_create, destroy_create _ _ _ hg hf, inner_sub_right, real_inner_comm (create _ _ _), inner_create, real_inner_smul_right, real_inner_comm]; /-> ⊢ inner ℝ ((destroy s g) w) ((destroy s f) u) = … - ((if s = s then ∫ (y : Space), g y * f y else 0) * inner ℝ u w - inner ℝ ((destroy s g) w) ((destroy s f) u)) -/ simp
lemma car2 (s) (hf : Rapid f) (u : Fock) : ‖destroy s f u‖^2 + ‖create s f u‖^2 = (∫ y, f y * f y) * ‖u‖^2 := by
  simp only [← real_inner_self_eq_norm_sq, car s hf hf]; /-> ⊢ (∫ (y : Space), f y * f y) * inner ℝ u u - inner ℝ ((create s f) u) ((create s f) u) + inner ℝ ((create s f) u) ((create s f) u) = (∫ (y : Space), f y * f y) * inner ℝ u u -/ ring
structure Nb (f : Space → ℝ) (n : ℝ) : Prop where
  r : Rapid f
  p : 0 ≤ n
  l : ∫ y, f y * f y ≤ n^2
lemma Nb.le (h : Nb f n) (s u) : ‖destroy s f u‖ ≤ n * ‖u‖ ∧ ‖create s f u‖ ≤ n * ‖u‖ := by
  have := (car2 s h.r u).trans_le (mul_le_mul_of_nonneg_right h.l (sq_nonneg _))
  --> this : ‖(destroy s f) u‖ ^ 2 + ‖(create s f) u‖ ^ 2 ≤ n ^ 2 * ‖u‖ ^ 2
  have := h.p
  --> this : 0 ≤ n
  constructor <;> apply le_of_sq_le_sq _ (by positivity) <;> linarith [sq_nonneg ‖destroy s f u‖, sq_nonneg ‖create s f u‖]
lemma Nb.hole (h : Nb g m) (c : Rapid χ) {s t} (st : t ≠ s) (u) : ‖create s χ (destroy t g u)‖ ≤ m * ‖create s χ u‖ := by
  simpa [destroy_create _ _ _ h.r c, st] using (h.le t (create s χ u)).1
def XX (Ψ : Fock) (χ : Space → ℝ) (s t : ℕ) (f g : Space → ℝ) := inner ℝ (destroy s χ (destroy t χ Ψ)) (destroy s f (destroy t g Ψ))
lemma XX_sw (s t) : XX Ψ χ s t f g = XX Ψ χ t s g f := by
  rw [XX, destroy_destroy s t, destroy_destroy s t, inner_neg_neg]; /-> ⊢ inner ℝ ((destroy t χ) ((destroy s χ) Ψ)) ((destroy t g) ((destroy s f) Ψ)) = XX Ψ χ t s g f -/ rfl
lemma XX_ge (N : ‖Ψ‖ = 1) (c : Nb χ 1) (e : Nb η n) (h : Nb g m) (ho : |∫ y, η y * χ y| ≤ o) (s t) (st : t ≠ s) :
    -(o * m + n * m * ‖create s χ Ψ‖) ≤ XX Ψ χ s t η g := by
  apply neg_le_of_abs_le
  --> ⊢ |XX Ψ χ s t η g| ≤ o * m + n * m * ‖(create s χ) Ψ‖
  have := (abs_nonneg _).trans ho; have := e.p; have := h.p
  --> this✝¹ : 0 ≤ o;  this✝ : 0 ≤ n;  this : 0 ≤ m
  have a : ‖destroy t χ Ψ‖ ≤ 1 := by simpa [N] using (c.le t Ψ).1
  rw [XX, car s c.r e.r]
  --> ⊢ |(∫ (y : Space), η y * χ y) * inner ℝ ((destroy t χ) Ψ) ((destroy t g) Ψ) - inner ℝ ((create s η) ((destroy t χ) Ψ)) ((create s χ) ((destroy t g) Ψ))| ≤ o * m + n * m * ‖(create s χ) Ψ‖
  grw [abs_sub, abs_mul, ho, abs_real_inner_le_norm, abs_real_inner_le_norm, (e.le _ _).2, h.hole c.r st, a, (h.le _ _).1, N]
  --> ⊢ o * (1 * (m * 1)) + n * 1 * (m * ‖(create s χ) Ψ‖) ≤ o * m + n * m * ‖(create s χ) Ψ‖
  linarith
lemma dsub (s) (hf : Rapid f) (hg : Rapid g) (a : ℝ) (u) : destroy s (fun y => f y - a * g y) u = destroy s f u - a • destroy s g u := by
  simpa [sub_eq_add_neg] using destroy_sum (I := univ) (F := ![f,g]) s u (by simp [Fin.forall_fin_two, hf, hg]) ![1,-a]
lemma fock (N : ‖Ψ‖ = 1) (c : Rapid χ) (c1 : ∫ y, χ y * χ y = 1) {K : ℕ} {φ : ℕ → Space → ℝ} {a n o : ℕ → ℝ} {I γ cc w : ℝ}
    (r : ∀ k < K+1, Rapid (φ k)) (hK : φ K = fun y => ∑ k ∈ range K, a k * φ k y) (aK : a K = ∑ k ∈ range K, a k ^ 2)
    (hn : ∀ k < K+1, Nb (fun y => φ k y - a k * χ y) (n k)) (ho : ∀ k < K+1, |∫ y, (φ k y - a k * χ y) * χ y| ≤ o k)
    (I0 : 0 < I) (hc : cc = 2 * a K - I) (c0 : 0 ≤ cc) (cg : cc < γ)
    (hw : ‖∑ k ∈ range K, destroy 1 (φ k) (destroy 0 (φ k) Ψ)‖^2 ≤ I * w) :
    cc - 2*(2*o K + ∑ k ∈ range K, o k * n k) - 2*(n K + (∑ k ∈ range K, n k^2)/2)^2/(γ-cc) + γ*(‖destroy 0 χ Ψ‖^2 + ‖destroy 1 χ Ψ‖^2 - 2) ≤ w := by
  have C : Nb χ 1 := ⟨c, by simp, by simp [c1]⟩
  have l := K.lt_succ_self
  --> l : K < K.succ
  have b (s t st) := XX_ge N C (hn K l) C (ho K l) s t st
  --> b : ∀ (s t : ℕ), t ≠ s → -(o K * 1 + n K * 1 * ‖(create s χ) Ψ‖) ≤ XX Ψ χ s t (fun y => φ K y - a K * χ y) χ
  have b0 := b 0 1 (by simp); have b1 := b 1 0 (by simp)
  --> b0 : -(o K * 1 + n K * 1 * ‖(create 0 χ) Ψ‖) ≤ XX Ψ χ 0 1 (fun y => φ K y - a K * χ y) χ
  --> b1 : -(o K * 1 + n K * 1 * ‖(create 1 χ) Ψ‖) ≤ XX Ψ χ 1 0 (fun y => φ K y - a K * χ y) χ
  have d (s t st) := sle fun k (hk : k < K) => XX_ge N C (hn k (hk.trans l)) (hn k (hk.trans l)) (ho k (hk.trans l)) s t st
  --> d : ∀ (s t : ℕ), t ≠ s → ∑ i ∈ range K, -(o i * n i + n i * n i * ‖(create s χ) Ψ‖) ≤ ∑ i ∈ range K, XX Ψ χ s t (fun y => φ i y - a i * χ y) fun y => φ i y - a i * χ y
  have d0 := d 0 1 (by simp); have d1 := d 1 0 (by simp)
  --> d0 : ∑ i ∈ range K, -(o i * n i + n i * n i * ‖(create 0 χ) Ψ‖) ≤ ∑ i ∈ range K, XX Ψ χ 0 1 (fun y => φ i y - a i * χ y) fun y => φ i y - a i * χ y
  --> d1 : ∑ i ∈ range K, -(o i * n i + n i * n i * ‖(create 1 χ) Ψ‖) ≤ ∑ i ∈ range K, XX Ψ χ 1 0 (fun y => φ i y - a i * χ y) fun y => φ i y - a i * χ y
  simp only [XX_sw 0 1] at b0 d0
  --> b0 : -(o K * 1 + n K * 1 * ‖(create 0 χ) Ψ‖) ≤ XX Ψ χ 1 0 χ fun y => φ K y - a K * χ y
  --> d0 : … ≤ ∑ x ∈ range K, XX Ψ χ 1 0 (fun y => φ x y - a x * χ y) fun y => φ x y - a x * χ y
  have r' (k) (hk : k ∈ range K) := r k ((mem_range.1 hk).trans l)
  --> r' : ∀ k ∈ range K, Rapid (φ k)
  have e : ∑ k ∈ range K, XX Ψ χ 1 0 (fun y => φ k y - a k * χ y) (fun y => φ k y - a k * χ y) + XX Ψ χ 1 0 (fun y => φ K y - a K * χ y) χ +
      XX Ψ χ 1 0 χ (fun y => φ K y - a K * χ y) + a K * XX Ψ χ 1 0 χ χ = ∑ k ∈ range K, XX Ψ χ 1 0 (φ k) (φ k) := by
    simp only [XX, dsub _ (r K l) c]
    simp only [hK, destroy_sum _ _ r', map_sub, map_sum, map_smul, inner_sub_right, inner_sum, real_inner_smul_right, aK, sum_mul, ← sum_sub_distrib, ← sum_add_distrib]
    refine sum_congr rfl fun k hk => ?_
    --> k : ℕ;  hk : k ∈ range K  ⊢ (long)
    simp only [dsub _ (r' k hk) c, map_sub, map_smul, inner_sub_right, real_inner_smul_right]; ring
  have p : 2 * ∑ k ∈ range K, XX Ψ χ 1 0 (φ k) (φ k) - I * XX Ψ χ 1 0 χ χ ≤ w := by
    have := sq_nonneg ‖I • destroy 1 χ (destroy 0 χ Ψ) - ∑ k ∈ range K, destroy 1 (φ k) (destroy 0 (φ k) Ψ)‖
    --> this : 0 ≤ ‖I • (destroy 1 χ) ((destroy 0 χ) Ψ) - ∑ k ∈ range K, (destroy 1 (φ k)) ((destroy 0 (φ k)) Ψ)‖ ^ 2
    rw [norm_sub_sq_real, real_inner_smul_left, inner_sum, norm_smul, norm_of_nonneg I0.le] at this
    --> this : 0 ≤ (I * ‖(destroy 1 χ) ((destroy 0 χ) Ψ)‖) ^ 2 - 2 * (I * ∑ i ∈ range K, inner ℝ ((destroy 1 χ) ((destroy 0 χ) Ψ)) ((destroy 1 (φ i)) ((destroy 0 (φ i)) Ψ))) + ‖…‖ ^ 2
    simp only [XX, real_inner_self_eq_norm_sq]; apply le_of_mul_le_mul_left _ I0; /-> ⊢ I * (2 * ∑ k ∈ range K, inner ℝ ((destroy 1 χ) ((destroy 0 χ) Ψ)) ((destroy 1 (φ k)) ((destroy 0 (φ k)) Ψ)) - I * ‖(destroy 1 χ) ((destroy 0 χ) Ψ)‖ ^ 2) ≤ I * w -/ linarith
  have h0 := car2 0 c Ψ; have h1 := car2 1 c Ψ; have h2 := car2 1 c (destroy 0 χ Ψ)
  --> h0 : ‖(destroy 0 χ) Ψ‖ ^ 2 + ‖(create 0 χ) Ψ‖ ^ 2 = (∫ (y : Space), χ y * χ y) * ‖Ψ‖ ^ 2
  --> h1 : ‖(destroy 1 χ) Ψ‖ ^ 2 + ‖(create 1 χ) Ψ‖ ^ 2 = (∫ (y : Space), χ y * χ y) * ‖Ψ‖ ^ 2
  --> h2 : ‖(destroy 1 χ) ((destroy 0 χ) Ψ)‖ ^ 2 + ‖(create 1 χ) ((destroy 0 χ) Ψ)‖ ^ 2 = (∫ (y : Space), χ y * χ y) * ‖(destroy 0 χ) Ψ‖ ^ 2
  simp only [c1, N] at h0 h1 h2
  --> h0 : ‖(destroy 0 χ) Ψ‖ ^ 2 + ‖(create 0 χ) Ψ‖ ^ 2 = 1 * 1 ^ 2
  --> h1 : ‖(destroy 1 χ) Ψ‖ ^ 2 + ‖(create 1 χ) Ψ‖ ^ 2 = 1 * 1 ^ 2
  --> h2 : ‖(destroy 1 χ) ((destroy 0 χ) Ψ)‖ ^ 2 + ‖(create 1 χ) ((destroy 0 χ) Ψ)‖ ^ 2 = 1 * ‖(destroy 0 χ) Ψ‖ ^ 2
  have h3 := pow_le_pow_left₀ (norm_nonneg _) (C.hole c zero_ne_one Ψ) 2
  --> h3 : ‖(create 1 χ) ((destroy 0 χ) Ψ)‖ ^ 2 ≤ (1 * ‖(create 1 χ) Ψ‖) ^ 2
  have q : 1 - ‖create 0 χ Ψ‖^2 - ‖create 1 χ Ψ‖^2 ≤ XX Ψ χ 1 0 χ χ := by rw [XX, real_inner_self_eq_norm_sq]; /-> ⊢ 1 - ‖(create 0 χ) Ψ‖ ^ 2 - ‖(create 1 χ) Ψ‖ ^ 2 ≤ ‖(destroy 1 χ) ((destroy 0 χ) Ψ)‖ ^ 2 -/ linarith
  have y (Z h : ℝ) : 2*Z*h - (γ-cc)*h^2 ≤ Z^2/(γ-cc) := by rw [le_div_iff₀ (by linarith)]; /-> ⊢ (2 * Z * h - (γ - cc) * h ^ 2) * (γ - cc) ≤ Z ^ 2 -/ linarith [sq_nonneg (Z-(γ-cc)*h)]
  have y := y (n K + (∑ k ∈ range K, n k^2)/2)
  --> y : ∀ (h : ℝ), 2 * (n K + (∑ k ∈ range K, n k ^ 2) / 2) * h - (γ - cc) * h ^ 2 ≤ (n K + (∑ k ∈ range K, n k ^ 2) / 2) ^ 2 / (γ - cc)
  simp only [sum_neg_distrib, sum_add_distrib, ← sum_mul, ← sq] at d0 d1
  --> d0 : -(∑ x ∈ range K, o x * n x + (∑ i ∈ range K, n i ^ 2) * ‖(create 0 χ) Ψ‖) ≤ …
  --> d1 : -(∑ x ∈ range K, o x * n x + (∑ i ∈ range K, n i ^ 2) * ‖(create 1 χ) Ψ‖) ≤ …
  linear_combination p + 2*e + 2*b0 + 2*b1 + d0 + d1 + cc*q + γ*h0 + γ*h1 + y ‖create 0 χ Ψ‖ + y ‖create 1 χ Ψ‖ + XX Ψ χ 1 0 χ χ * hc
def ge (a : ℝ) (A x : Space) := exp (-a * ‖x - A‖^2)
def pcn (a : ℝ) (A : Space) (b : ℝ) (B : Space) : Space := (a+b)⁻¹ • (a • A + b • B)
lemma ge_mul {a b} (h : 0 < a+b) (A B x) : ge a A x * ge b B x = ge (a*b/(a+b)) B A * ge (a+b) (pcn a A b B) x := by
  simp only [ge, ← exp_add, nsq, Fin.sum_univ_three]; congr 1; simp [pcn]; field_simp; ring
lemma ge_int {a b} (h : 0 < a+b) (A B) : ∫ x, ge a A x * ge b B x = √(π/(a+b))^3 * ge (a*b/(a+b)) A B := by
  simp only [ge_mul h, integral_const_mul]; simp only [ge]
  --> ⊢ rexp (-(a * b / (a + b)) * ‖A - B‖ ^ 2) * ∫ (a_1 : Space), rexp (-(a + b) * ‖a_1 - pcn a A b B‖ ^ 2) = √(π / (a + b)) ^ 3 * rexp (-(a * b / (a + b)) * ‖B - A‖ ^ 2)
  rw [integral_sub_right_eq_self fun x : Space => exp (-(a+b)*‖x‖^2), GaussianFourier.integral_rexp_neg_mul_sq_norm h, norm_sub_rev, mul_comm,
    rpow_div_two_eq_sqrt _ (by positivity)]; /-> ⊢ √(π / (a + b)) ^ ↑(Module.finrank ℝ Space) * … = √(π / (a + b)) ^ 3 * rexp (-(a * b / (a + b)) * ‖B - A‖ ^ 2) -/ simp
def HI (f : Config 2 → ℝ) (v : ℝ) := Integrable f ∧ ∫ y, f y = v
lemma HI.sum {n} {f : ℕ → Config 2 → ℝ} {v : ℕ → ℝ} (h : ∀ i < n, HI (f i) (v i)) : HI (fun y => ∑ i ∈ range n, f i y) (∑ i ∈ range n, v i) :=
  ⟨integrable_finsetSum _ fun i hi => (h i (mem_range.1 hi)).1, (integral_finsetSum _ fun i hi => (h i (mem_range.1 hi)).1).trans (scg fun i hi => (h i hi).2)⟩
lemma HI.mul {f v} (c : ℝ) (h : HI f v) : HI (fun y => c * f y) (c*v) := ⟨h.1.const_mul c, by rw [integral_const_mul, h.2]⟩
lemma HI.cg {f g v} (h : HI f v) (e : ∀ y, g y = f y) : HI g v := funext e ▸ h
lemma ge_two {p q b} (h : 0 < q+b) (k : 0 < p+q*b/(q+b)) (P Q) : HI (fun y => ge p P (y 0) * (ge q Q (y 1) * ge b (y 0) (y 1)))
    (√(π/(q+b))^3 * (√(π/(p+q*b/(q+b)))^3 * ge (p*(q*b/(q+b))/(p+q*b/(q+b))) P Q)) := by
  have gp (a A x) : 0 < ge a A x := exp_pos _
  let F (z : Space × Space) := ge p P z.1 * (ge q Q z.2 * ge b z.1 z.2)
  have e : ∫ x, ∫ y, F (x,y) = √(π/(q+b))^3 * (√(π/(p+q*b/(q+b)))^3 * ge (p*(q*b/(q+b))/(p+q*b/(q+b))) P Q) := by
    simp only [F, integral_const_mul, ge_int h]; /-> ⊢ ∫ (x : Space), ge p P x * (√(π / (q + b)) ^ 3 * ge (q * b / (q + b)) Q x) = … -/ simp only [mul_left_comm (ge p P _), integral_const_mul, ge_int k]
  have i : Integrable F (volume.prod volume) := by
    refine (integrable_prod_iff (Continuous.aestronglyMeasurable (by unfold F ge; fun_prop))).2 ⟨.of_forall fun x => .of_integral_ne_zero ?_, .of_integral_ne_zero ?_⟩
    --> x : Space  ⊢ ∫ (a : Space), F (x, a) ≠ 0
    · simp only [F, integral_const_mul, ge_int h]; unfold ge; /-> ⊢ rexp (-p * ‖x - P‖ ^ 2) * (√(π / (q + b)) ^ 3 * rexp (-(q * b / (q + b)) * ‖x - Q‖ ^ 2)) ≠ 0 -/ positivity
    --> ⊢ ∫ (a : Space) (y : Space), ‖F (a, y)‖ ≠ 0
    · simp only [fun z => norm_of_nonneg (show 0 ≤ F z by unfold F ge; positivity), e]; unfold ge; /-> ⊢ √(π / (q + b)) ^ 3 * (√(π / (p + q * b / (q + b))) ^ 3 * rexp (-(p * (q * b / (q + b)) / (p + q * b / (q + b))) * ‖Q - P‖ ^ 2)) ≠ 0 -/ positivity
  have m := volume_preserving_finTwoArrow Space
  --> m : MeasurePreserving (⇑MeasurableEquiv.finTwoArrow) volume volume
  exact ⟨m.integrable_comp_of_integrable i, (m.integral_comp' F).trans ((integral_prod F i).trans e)⟩
lemma short_anti {μ r R : ℝ} (h : 0 < r) (k : r ≤ R) : 1/R - softCoulomb μ R ≤ 1/r - softCoulomb μ r := …  -- left out, as it's proved elsewhere
end W
end
end

-- Module Pair
def Pair.Facts : Prop :=
  (∀ «s» : ℕ, «s» < (2 : ℕ) → (∀ «A» : ℕ, «A» < (4 : ℕ) → (((0 : ℝ) < (Numerics.«zw» «s» «A»)) ∧ (((0 : ℝ) < (Numerics.«zR» «s» «A»)) ∧ (((0 : ℝ) < (Numerics.«pI» «s» «A»)) ∧ (((0 : ℝ) ≤ (Numerics.«pcc» «s» «A»)) ∧ (((Numerics.«pcc» «s» «A») < (Numerics.«gam» «s» «A»)) ∧ … (the rest restates the numerics in Lean)
section
noncomputable section
namespace W
open QM Numerics Finset Real
structure PF (s A : ℕ) : Prop where
  (w : 0 < zw s A) (R : 0 < zR s A) (I : 0 < pI s A) (c : 0 ≤ pcc s A) (cg : pcc s A < gam s A) (o : 0 ≤ om s A 0)
  g : ∀ p < nP, pg s A p < ng
  m : ∀ j < nO, oc s A j * ob s A j ≤ 0
  b : ∀ p < nP, ∀ j < nO, 0 < ga (pg s A p) + ob s A j
  inv : ∀ i < 4000, 1 ≤ om s A (og s A i) * (1/og s A (i+1) - soft (zmu s A) (og s A (i+1)^2))
  z : ∀ B < nc+1, zone s B ≠ A ∨ B < nc ∧ zw s A ≤ wd (lev s B) ∧ ∑ d ∈ range 3, (|cen B d - nX A d| + rad B)^2 ≤ zR s A^2
variable {s A : ℕ}
lemma pf (h : Pair.Facts) (hs : s < 2) (hA : A < 4) : PF s A := by
  obtain ⟨a,b,c,d,e,f,g,h,i,j,k⟩ := h.1 s hs A hA; exact ⟨a,b,c,d,e,f,g,h,i,j,k⟩
def zi (s A : ℕ) (x : Space) : ℝ := if zone s (cOf x) = A then 1 else 0
@[fun_prop] lemma zi_slow (s A) : Slow (zi s A) := slow_c fun B => if zone s B = A then 1 else 0
lemma PF.zz (P : PF s A) {x} (h : zone s (cOf x) = A) : zw s A ≤ wx s x ∧ ‖x - pt (nX A)‖ ≤ zR s A := by
  obtain ⟨a, b, c⟩ := (P.z _ (Nat.lt_succ_of_le (cOf_le x))).resolve_left (not_not.2 h)
  --> a : cOf x < nc;  b : zw s A ≤ wd (lev s (cOf x))
  --> c : ∑ d ∈ range 3, (|cen (cOf x) d - nX A d| + rad (cOf x)) ^ 2 ≤ zR s A ^ 2
  refine ⟨b, le_of_sq_le_sq (le_trans ?_ c) P.R.le⟩
  --> ⊢ ‖x - pt (nX A)‖ ^ 2 ≤ ∑ d ∈ range 3, (|cen (cOf x) d - nX A d| + rad (cOf x)) ^ 2
  rw [nsq, sum_range]; refine sum_le_sum fun d _ => ?_
  --> d : Fin 3;  x✝ : d ∈ univ
  --> ⊢ (x.ofLp d - (pt (nX A)).ofLp d) ^ 2 ≤ (|cen (cOf x) ↑d - nX A ↑d| + rad (cOf x)) ^ 2
  rw [← sq_abs, pt_ap]; gcongr; /-> ⊢ |x.ofLp d - nX A ↑d| ≤ |cen (cOf x) ↑d - nX A ↑d| + rad (cOf x) -/ linarith [cel_abs a (cOf_mem a) d, abs_sub_le (x d) (cen (cOf x) d) (nX A d)]
lemma PF.mono (P : PF s A) {r R} (h : 0 ≤ r) (k : r ≤ R) : om s A r ≤ om s A R := sle fun j hj => by
  --> ⊢ oc s A j * rexp (-ob s A j * r ^ 2) ≤ oc s A j * rexp (-ob s A j * R ^ 2)
  rcases mul_nonpos_iff.1 (P.m j hj) with ⟨a, b⟩ | ⟨a, b⟩
  --> a : 0 ≤ oc s A j;  b : ob s A j ≤ 0
  · have := neg_nonneg.2 b; /-> this : 0 ≤ -ob s A j -/ gcongr
  --> a : oc s A j ≤ 0;  b : 0 ≤ ob s A j
  · refine mul_le_mul_of_nonpos_left ?_ a; simp only [neg_mul]; /-> ⊢ rexp (-(ob s A j * R ^ 2)) ≤ rexp (-(ob s A j * r ^ 2)) -/ gcongr
lemma PF.one (P : PF s A) {r} (h : 0 < r) (k : r ≤ 2 * zR s A) : 1 ≤ om s A r * (1/r - softCoulomb (zmu s A) r) := by
  obtain ⟨i, hi, a, b⟩ := exists_mesh_cell (og s A) (m := 4000) (x := r) (by omega) (by simp [og, h.le, k])
  --> i : ℕ;  hi : i < 4000;  a : og s A i ≤ r;  b : r ≤ og s A (i + 1)
  have := P.inv i hi; have R := P.R
  --> this : 1 ≤ om s A (og s A i) * (1 / og s A (i + 1) - soft (zmu s A) (og s A (i + 1) ^ 2))
  --> R : 0 < zR s A
  rw [soft, ← softCoulomb_eq_boys] at this
  --> this : 1 ≤ om s A (og s A i) * (1 / og s A (i + 1) - softCoulomb (zmu s A) (og s A (i + 1)))
  exact this.trans (mul_le_mul (P.mono (by unfold og; positivity) a) (short_anti h b) (sub_nonneg.2 (softCoulomb_le _ (h.trans_le b))) (P.o.trans (P.mono le_rfl h.le)))
lemma orb_sq (H : HH) (s k) : ∫ y, orb s k y * orb s k y = gam s k := by
  rw [orb, ipw H.g (fp_ct s k) (fun B x => fp s k B (Xi B x)) (by intro; fun_prop) fun B hB x hx => pw_eq H.g _ hB hx]
  --> ⊢ (∑ B ∈ range nc, rad B ^ 3 * J fun t => fp s k B t * fp s k B (Xi B (X B t))) = gam s k
  exact scg fun B hB => by simp only [Xi_X H.g hB, ← sq, fp, (H.on hB).nsq, fsq]
def chi (s A : ℕ) (y : Space) := (√(gam s A))⁻¹ * orb s A y
@[fun_prop] lemma chi_r (s A) : Rapid (chi s A) := by unfold chi; /-> ⊢ Rapid fun y => (√(gam s A))⁻¹ * orb s A y -/ fun_prop
def gs (s A k : ℕ) (y : Space) := ∑ p ∈ range nP, pW s A k p * GG (pg s A p) y
def ph (s A k : ℕ) (y : Space) := zi s A y * gs s A k y
def wp (s A : ℕ) (y : Config 2) := zi s A (y 0) * zi s A (y 1) * (1/‖y 0 - y 1‖ - softCoulomb (zmu s A) ‖y 0 - y 1‖)
lemma wp_w (s A) {N} (i j : Fin N) : Weight fun x : Config N => wp s A ![x i, x j] := by
  have z (i : Fin N) : Slow fun x : Config N => zi s A (x i) := .of_bounded ((zi_slow s A).measurable.comp (measurable_pi_apply i)) 1 fun x => by unfold zi; /-> x : Config N  ⊢ |if zone s (cOf (x i)) = A then 1 else 0| ≤ 1 -/ split_ifs <;> simp
  have w : Weight fun x : Config N => 1/‖x i - x j‖ - softCoulomb (zmu s A) ‖x i - x j‖ := .sub (by fun_prop) (slow_softCoulomb _ (by fun_prop)).weight
  convert w.mul_slow ((z i).mul (z j)) using 2; simp [wp]; /-> x✝ : Config N  ⊢ zi s A (x✝ i) * zi s A (x✝ j) * (‖x✝ i - x✝ j‖⁻¹ - softCoulomb (zmu s A) ‖x✝ i - x✝ j‖) = (‖x✝ i - x✝ j‖⁻¹ - softCoulomb (zmu s A) ‖x✝ i - x✝ j‖) * (zi s A (x✝ i) * zi s A (x✝ j)) -/ ring
lemma LP_eq (I g n) : ∫ t in Set.Ico (-1:ℝ) 1, L n t * po (pc I g) t = LP I g n := by
  unfold L po
  --> ⊢ ∫ (t : ℝ) in Set.Ico (-1) 1, (∑ k ∈ range (n + 1), Lc n k * t ^ k) * ∑ k ∈ range 13, pc I g k * t ^ k = LP I g n
  rw [integral_sum_mul_sum _ _ _ _ fun _ _ _ _ => (Continuous.integrableOn_Icc (by fun_prop)).mono_set Set.Ico_subset_Icc_self]
  --> ⊢ ∑ i ∈ range (n + 1), ∑ j ∈ range 13, (Lc n i * ∫ (x : ℝ) in Set.Ico (-1) 1, x ^ i * x ^ j) * pc I g j = LP I g n
  simp only [← pow_add, mo_eq, LP]
lemma cml {f : Space → ℝ} (h : Continuous f) : MemLp f 2 (volume.restrict cube) := (memLp_two_iff_integrable_sq h.aestronglyMeasurable).2 (cint (h.pow 2))
section
variable (H : HH) (P : PF s A)
include H P
lemma pos_g {p} (hp : p < nP) : 0 < ga (pg s A p) := H.a.1 _ (P.g p hp)
lemma gs_r (k) : Rapid (gs s A k) := Rapid.sum _ fun _ hp => (GG_rapid (pos_g H P (mem_range.1 hp))).const_mul _
lemma ph_r (k) : Rapid (ph s A k) := (gs_r H P k).slow_mul (zi_slow s A)
lemma chi_sq : ∫ y, chi s A y * chi s A y = 1 := by
  have := P.c.trans_lt P.cg
  --> this : 0 < gam s A
  simp only [chi, mul_mul_mul_comm _ (orb s A _), integral_const_mul, orb_sq H, ← mul_inv, mul_self_sqrt this.le, inv_mul_cancel₀ this.ne']
lemma pa_le {p} (hp : p < nP) : |(∫ y, chi s A y * (zi s A y * GG (pg s A p) y)) - pa s A p| ≤ pe s A p := by
  simp only [chi, mul_assoc, integral_const_mul]
  --> ⊢ |((√(gam s A))⁻¹ * ∫ (a : Space), orb s A a * (zi s A a * GG (pg s A p) a)) - pa s A p| ≤ pe s A p
  rw [inv_mul_eq_div, pa, pe, ← sub_div, abs_div, abs_of_nonneg (sqrt_nonneg _), orb,
    ipw H.g (fp_ct s A) (fun B y => (if zone s B = A then 1 else 0) * GG (pg s A p) y) (fun _ => continuous_const.mul (GG_ct _)) (fun B hB x hx => by rw [zi, cOf_eq H.g hB hx]), ← sum_sub_distrib]
  --> ⊢ |∑ x ∈ range nc, ((rad x ^ 3 * J fun t => fp s A x t * ((if zone s x = A then 1 else 0) * GG (pg s A p) (X x t))) - if zone s x = A then rad x ^ 3 * ∑ i ∈ range (tn (ty x)), fc s A x i * ∏ d ∈ range 3, LP (iv x d) (pg s A p) (al (ty x) i d) else 0)| / √(gam s A) ≤ (∑ B ∈ range nc, if zone s B = A then rad B ^ 3 * √(fsq s A B * (Ge B (pg s A p) ^ 2 * 8)) else 0) / √(gam s A)
  refine div_le_div_of_nonneg_right ((abs_sum_le_sum_abs _ _).trans (sle fun B hB => ?_)) (sqrt_nonneg _)
  --> B : ℕ;  hB : B < nc
  --> ⊢ |(rad B ^ 3 * J fun t => fp s A B t * ((if zone s B = A then 1 else 0) * GG (pg s A p) (X B t))) - if zone s B = A then rad B ^ 3 * ∑ i ∈ range (tn (ty B)), fc s A B i * ∏ d ∈ range 3, LP (iv B d) (pg s A p) (al (ty B) i d) else 0| ≤ …
  split_ifs; swap; /-> h✝ : ¬zone s B = A  ⊢ |(rad B ^ 3 * J fun t => fp s A B t * (0 * GG (pg s A p) (X B t))) - 0| ≤ 0 -/ simp [J]
  --> h✝ : zone s B = A  ⊢ |(rad B ^ 3 * J fun t => fp s A B t * (1 * GG (pg s A p) (X B t))) - …| ≤ …
  have r := pow_pos (rad_pos H.g hB) 3
  --> r : 0 < rad B ^ 3
  rw [← mul_sub, abs_mul, abs_of_pos r]; refine mul_le_mul_of_nonneg_left (abs_le_sqrt ?_) r.le
  --> ⊢ ((J …) - …) ^ 2 ≤ fsq s A B * (Ge B (pg s A p) ^ 2 * 8)
  have hg := P.g p hp
  --> hg : pg s A p < ng
  generalize pg s A p = g at *
  --> g : ℕ;  hg : g < ng
  --> ⊢ ((J fun t => fp s A B t * (1 * GG g (X B t))) - ∑ i ∈ range (tn (ty B)), fc s A B i * ∏ d ∈ range 3, LP (iv B d) g (al (ty B) i d)) ^ 2 ≤ fsq s A B * (Ge B g ^ 2 * 8)
  have e (i) : ∏ d ∈ range 3, LP (iv B d) g (al (ty B) i d) = J fun t => bb (ty B) i t * PP B g t := by
    simp only [prod_range, ← LP_eq]
    --> ⊢ ∏ i_1, ∫ (t : ℝ) in Set.Ico (-1) 1, L (al (ty B) i ↑i_1) t * po (pc (iv B ↑i_1) g) t = J fun t => bb (ty B) i t * PP B g t
    rw [← integral_cuboid_prod fun d t => L (al (ty B) i d) t * po (pc (iv B d) g) t]
    --> ⊢ ∫ (x : Space) in cuboid (fun i => -1) fun i => 1, ∏ k, L (al (ty B) i ↑k) (x.ofLp k) * po (pc (iv B ↑k) g) (x.ofLp k) = J fun t => bb (ty B) i t * PP B g t
    exact J_cg fun t => by simp [bb, bs, PP, Fin.prod_univ_three]; /-> t : Space  ⊢ L (al (ty B) i 0) (t.ofLp 0) * po (pc (iv B 0) g) (t.ofLp 0) * (L (al (ty B) i 1) (t.ofLp 1) * po (pc (iv B 1) g) (t.ofLp 1)) * (L (al (ty B) i 2) (t.ofLp 2) * po (pc (iv B 2) g) (t.ofLp 2)) = L (al (ty B) i 0) (t.ofLp 0) * L (al (ty B) i 1) (t.ofLp 1) * L (al (ty B) i 2) (t.ofLp 2) * (po (pc (iv B 0) g) (t.ofLp 0) * po (pc (iv B 1) g) (t.ofLp 1) * po (pc (iv B 2) g) (t.ofLp 2)) -/ ring
  simp only [e, one_mul]
  --> ⊢ ((J fun t => fp s A B t * GG g (X B t)) - ∑ x ∈ range (tn (ty B)), fc s A B x * J fun t => bb (ty B) x t * PP B g t) ^ 2 ≤ fsq s A B * (Ge B g ^ 2 * 8)
  rw [← (H.on hB).lin _ (PP_ct B g), ← J_sub (by fun_prop) (by fun_prop)]
  --> ⊢ (J fun x => fp s A B x * GG g (X B x) - (∑ i ∈ range (tn (ty B)), fc s A B i * bb (ty B) i x) * PP B g x) ^ 2 ≤ fsq s A B * (Ge B g ^ 2 * 8)
  simp only [← fp.eq_1, ← mul_sub]
  --> ⊢ (J fun x => fp s A B x * (GG g (X B x) - PP B g x)) ^ 2 ≤ fsq s A B * (Ge B g ^ 2 * 8)
  refine (cauchy_schwarz (cml (fp_ct s A B)) (cml (by fun_prop))).trans (mul_le_mul ((H.on hB).nsq _).le ?_ (J_sq _) (by unfold fsq; /-> ⊢ 0 ≤ ∑ i ∈ range (tn (ty B)), fc s A B i ^ 2 -/ positivity))
  --> ⊢ ∫ (x : Space) in cube, (GG g (X B x) - PP B g x) ^ 2 ≤ Ge B g ^ 2 * 8
  refine (J_le (g := fun x => Ge B g^2 * (x 0^0 * x 1^0 * x 2^0)) (by fun_prop) (by fun_prop) fun t ht => ?_).trans ?_
  --> t : Space;  ht : ∀ (k : Fin 3), |t.ofLp k| ≤ 1
  --> ⊢ (GG g (X B t) - PP B g t) ^ 2 ≤ Ge B g ^ 2 * (t.ofLp 0 ^ 0 * t.ofLp 1 ^ 0 * t.ofLp 2 ^ 0)
  · simp only [pow_zero, mul_one]; rw [← sq_abs]; gcongr; /-> ⊢ |GG g (X B t) - PP B g t| ≤ Ge B g -/ exact (apx H.g H.a hB hg ht).2.2
  --> ⊢ (J fun x => Ge B g ^ 2 * (x.ofLp 0 ^ 0 * x.ofLp 1 ^ 0 * x.ofLp 2 ^ 0)) ≤ Ge B g ^ 2 * 8
  · rw [J_mul, J_mono]; /-> ⊢ Ge B g ^ 2 * (mo 0 * mo 0 * mo 0) ≤ Ge B g ^ 2 * 8 -/ norm_num [mo]
lemma wa_le (k) : |(∫ y, ph s A k y * chi s A y) - wa s A k| ≤ wo s A k := by
  have e (y) : ph s A k y * chi s A y = ∑ p ∈ range nP, pW s A k p * (chi s A y * (zi s A y * GG (pg s A p) y)) := by
    simp only [ph, gs, mul_sum, sum_mul]; /-> ⊢ ∑ i ∈ range nP, zi s A y * (pW s A k i * GG (pg s A i) y) * chi s A y = … -/ exact scg fun _ _ => by ring
  simp only [e]
  --> ⊢ |(∫ (y : Space), ∑ p ∈ range nP, pW s A k p * (chi s A y * (zi s A y * GG (pg s A p) y))) - wa s A k| ≤ wo s A k
  rw [integral_finsetSum _ fun p hp => by have := GG_rapid (pos_g H P (mem_range.1 hp)); exact Rapid.integrable (by fun_prop), wa, ← sum_sub_distrib]
  --> ⊢ |∑ x ∈ range nP, ((∫ (a : Space), pW s A k x * (chi s A a * (zi s A a * GG (pg s A x) a))) - pW s A k x * pa s A x)| ≤ wo s A k
  refine (abs_sum_le_sum_abs _ _).trans (sle fun p hp => ?_)
  --> p : ℕ;  hp : p < nP
  --> ⊢ |(∫ (a : Space), pW s A k p * (chi s A a * (zi s A a * GG (pg s A p) a))) - pW s A k p * pa s A p| ≤ |pW s A k p| * pe s A p
  rw [integral_const_mul, ← mul_sub, abs_mul]; /-> ⊢ |pW s A k p| * |(∫ (a : Space), chi s A a * (zi s A a * GG (pg s A p) a)) - pa s A p| ≤ |pW s A k p| * pe s A p -/ grw [pa_le H P hp]
lemma wn_le (k) : Nb (fun y => ph s A k y - wa s A k * chi s A y) (wn s A k) := by
  have r := ph_r H P k; have r' := gs_r H P k
  --> r : Rapid (ph s A k);  r' : Rapid (gs s A k)
  refine ⟨by fun_prop, sqrt_nonneg _, ?_⟩
  --> ⊢ ∫ (y : Space), (ph s A k y - wa s A k * chi s A y) * (ph s A k y - wa s A k * chi s A y) ≤ wn s A k ^ 2
  rw [wn, sq_sqrt']; apply le_max_of_le_left
  --> ⊢ … ≤ ∑ p ∈ range nP, ∑ q ∈ range nP, pW s A k p * (√(π / ps s A p q) ^ 3 * pK s A p q) * pW s A k q - wa s A k ^ 2 + 2 * (|wa s A k| * wo s A k)
  have a : ∫ y, ph s A k y * ph s A k y ≤ ∫ y, gs s A k y * gs s A k y := integral_mono (by fun_prop) (by fun_prop) fun y => by
    --> y : Space  ⊢ ph s A k y * ph s A k y ≤ gs s A k y * gs s A k y
    simp only [ph, zi]; /-> ⊢ (if zone s (cOf y) = A then 1 else 0) * gs s A k y * ((if zone s (cOf y) = A then 1 else 0) * gs s A k y) ≤ gs s A k y * gs s A k y -/ split_ifs <;> simp [mul_self_nonneg]
  unfold gs at a
  --> a : … ≤ ∫ (y : Space), (∑ p ∈ range nP, pW s A k p * GG (pg s A p) y) * ∑ p ∈ range nP, pW s A k p * GG (pg s A p) y
  rw [integral_sum_mul_sum _ _ _ _ fun p hp q hq => ((GG_rapid (pos_g H P (mem_range.1 hq))).slow_mul (GG_rapid (pos_g H P (mem_range.1 hp))).slow).integrable,
    scg fun p hp => scg fun q hq => by rw [show ∫ y, GG (pg s A p) y * GG (pg s A q) y = √(π/ps s A p q)^3 * pK s A p q from
      (ge_int (add_pos (pos_g H P hp) (pos_g H P hq)) _ _).trans (by rw [pK, dsq_eq, norm_sub_rev]; rfl)]] at a
  --> a : … ≤ ∑ i ∈ range nP, ∑ i_1 ∈ range nP, pW s A k i * (√(π / ps s A i i_1) ^ 3 * pK s A i i_1) * pW s A k i_1
  simp only [show ∀ a b c : ℝ, (a-b*c)*(a-b*c) = a*a - 2*b*(a*c) + b^2*(c*c) by intros; /-> a✝ b✝ c✝ : ℝ  ⊢ (a✝ - b✝ * c✝) * (a✝ - b✝ * c✝) = a✝ * a✝ - 2 * b✝ * (a✝ * c✝) + b✝ ^ 2 * (c✝ * c✝) -/ ring]
  --> ⊢ ∫ (y : Space), ph s A k y * ph s A k y - 2 * wa s A k * (ph s A k y * chi s A y) + wa s A k ^ 2 * (chi s A y * chi s A y) ≤ …
  simp (disch := fun_prop) only [integral_add, integral_sub, integral_const_mul, chi_sq H P]
  --> ⊢ ((∫ (a : Space), ph s A k a * ph s A k a) - 2 * wa s A k * ∫ (a : Space), ph s A k a * chi s A a) + wa s A k ^ 2 * 1 ≤ …
  linarith [(amul (wa s A k) (wa_le H P k)).1]
lemma pI_eq : HI (fun y => (∑ k ∈ range nF, gs s A k (y 0) * gs s A k (y 1))^2 * om s A ‖y 0 - y 1‖) (pI s A) := by
  refine HI.cg (.sum fun p hp => .sum fun q hq => .sum fun u hu => .sum fun v hv => .mul _ <| .sum fun j hj => .mul _
    (f := fun y => ge (ps s A p u) (pt (pP s A p u)) (y 0) * (ge (ps s A q v) (pt (pP s A q v)) (y 1) * ge (ob s A j) (y 0) (y 1))) ?_) fun y => ?_
  --> p : ℕ;  hp : p < nP;  q : ℕ;  hq : q < nP;  u : ℕ;  hu : u < nP;  v : ℕ;  hv : v < nP;  j : ℕ
  --> hj : j < nO
  --> ⊢ HI (fun y => ge (ps s A p u) (pt (pP s A p u)) (y 0) * (ge (ps s A q v) (pt (pP s A q v)) (y 1) * ge (ob s A j) (y 0) (y 1))) (g2 (ps s A p u) (ps s A q v) (ob s A j) (∑ d ∈ range 3, (pP s A q v d - pP s A p u d) ^ 2))
  · have b (p u) (hp : p < nP) (hu : u < nP) : 0 < ps s A p u ∧ 0 < ps s A p u + 2 * ob s A j :=
      ⟨add_pos (pos_g H P hp) (pos_g H P hu), by unfold ps; /-> hp✝ : p✝ < nP;  hu✝ : u✝ < nP  ⊢ 0 < ga (pg s A p) + ga (pg s A u) + 2 * ob s A j -/ linarith [P.b p hp j hj, P.b u hu j hj]⟩
    obtain ⟨a1, a2⟩ := b p u hp hu; obtain ⟨b1, b2⟩ := b q v hq hv
    --> a1 : 0 < ps s A p u;  a2 : 0 < ps s A p u + 2 * ob s A j;  b1 : 0 < ps s A q v
    --> b2 : 0 < ps s A q v + 2 * ob s A j
    have h : 0 < ps s A q v + ob s A j := by linarith
    convert ge_two (p := ps s A p u) h (by rw [add_div' _ _ _ h.ne']; exact div_pos (by linarith [mul_pos a1 b2, mul_pos a2 b1]) h) (pt (pP s A p u)) (pt (pP s A q v)) using 1
    --> ⊢ g2 (ps s A p u) (ps s A q v) (ob s A j) … = √(π / (ps s A q v + ob s A j)) ^ 3 * (√(π / (ps s A p u + ps s A q v * ob s A j / (ps s A q v + ob s A j))) ^ 3 * ge (ps s A p u * (ps s A q v * ob s A j / (ps s A q v + ob s A j)) / (ps s A p u + ps s A q v * ob s A j / (ps s A q v + ob s A j))) (pt (pP s A p u)) (pt (pP s A q v)))
    simp only [g2, ge, nsq, sum_range, pt_ap]
  --> y : Config 2
  --> ⊢ … = ∑ i ∈ range nP, ∑ i_1 ∈ range nP, ∑ i_2 ∈ range nP, ∑ i_3 ∈ range nP, pM s A i i_1 * pM s A i_2 i_3 * pK s A i i_2 * pK s A i_1 i_3 * ∑ i_4 ∈ range nO, oc s A i_4 * (ge (ps s A i i_2) (pt (pP s A i i_2)) (y 0) * (ge (ps s A i_1 i_3) (pt (pP s A i_1 i_3)) (y 1) * ge (ob s A i_4) (y 0) (y 1)))
  have e : ∑ k ∈ range nF, gs s A k (y 0) * gs s A k (y 1) = ∑ p ∈ range nP, ∑ q ∈ range nP, pM s A p q * (GG (pg s A p) (y 0) * GG (pg s A q) (y 1)) := by
    simp only [gs, sum_mul_sum]; rw [sum_comm]; refine scg fun p _ => ?_
    --> p : ℕ;  x✝ : p < nP
    --> ⊢ ∑ x ∈ range nF, ∑ j ∈ range nP, pW s A x p * GG (pg s A p) (y 0) * (pW s A x j * GG (pg s A j) (y 1)) = …
    rw [sum_comm]; refine scg fun q _ => ?_
    --> q : ℕ;  x✝ : q < nP
    --> ⊢ ∑ x ∈ range nF, pW s A x p * GG (pg s A p) (y 0) * (pW s A x q * GG (pg s A q) (y 1)) = …
    rw [pM, sum_mul]; /-> ⊢ … = ∑ i ∈ range nF, pC s A i p * pC s A i q * … -/ exact scg fun k hk => by simp only [pW, if_pos hk]; /-> k : ℕ;  hk : k < nF  ⊢ pC s A k p * GG (pg s A p) (y 0) * (pC s A k q * GG (pg s A q) (y 1)) = pC s A k p * pC s A k q * … -/ ring
  have m {p u} (hp : p < nP) (hu : u < nP) (x) : GG (pg s A p) x * GG (pg s A u) x = pK s A p u * ge (ps s A p u) (pt (pP s A p u)) x := by
    refine (ge_mul (add_pos (pos_g H P hp) (pos_g H P hu)) _ _ _).trans ?_
    --> ⊢ ge (ga (pg s A p) * ga (pg s A u) / (ga (pg s A p) + ga (pg s A u))) (pt (cX (gC (pg s A u)))) (pt (cX (gC (pg s A p)))) * ge (ga (pg s A p) + ga (pg s A u)) (pcn (ga (pg s A p)) (pt (cX (gC (pg s A p)))) (ga (pg s A u)) (pt (cX (gC (pg s A u))))) x = …
    rw [pK, dsq_eq]; congr 2; ext d; simp [pcn, pP, ps]; /-> d : Fin 3  ⊢ (ga (pg s A p) + ga (pg s A u))⁻¹ * (ga (pg s A p) * cX (gC (pg s A p)) ↑d) + (ga (pg s A p) + ga (pg s A u))⁻¹ * (ga (pg s A u) * cX (gC (pg s A u)) ↑d) = (ga (pg s A p) * cX (gC (pg s A p)) ↑d + ga (pg s A u) * cX (gC (pg s A u)) ↑d) / (ga (pg s A p) + ga (pg s A u)) -/ ring
  rw [e, sq, mul_assoc]; simp only [sum_mul]; simp only [om, mul_sum]
  refine scg fun p hp => scg fun q hq => scg fun u hu => scg fun v hv => scg fun j _ => ?_
  --> p : ℕ;  hp : p < nP;  q : ℕ;  hq : q < nP;  u : ℕ;  hu : u < nP;  v : ℕ;  hv : v < nP;  j : ℕ
  --> x✝ : j < nO
  --> ⊢ pM s A p q * (GG (pg s A p) (y 0) * GG (pg s A q) (y 1)) * (pM s A u v * (GG (pg s A u) (y 0) * GG (pg s A v) (y 1)) * (oc s A j * rexp (-ob s A j * ‖y 0 - y 1‖ ^ 2))) = pM s A p q * pM s A u v * pK s A p u * pK s A q v * (oc s A j * (ge (ps s A p u) (pt (pP s A p u)) (y 0) * (ge (ps s A q v) (pt (pP s A q v)) (y 1) * ge (ob s A j) (y 0) (y 1))))
  rw [ge.eq_1 (ob s A j), norm_sub_rev]
  --> ⊢ … * (… * (oc s A j * rexp (-ob s A j * ‖y 1 - y 0‖ ^ 2))) = … * (oc s A j * (… * (… * rexp (-ob s A j * ‖y 1 - y 0‖ ^ 2))))
  linear_combination pM s A p q * pM s A u v * oc s A j * exp (-ob s A j * ‖y 1 - y 0‖^2) * congrArg₂ (· * ·) (m hp hu (y 0)) (m hq hv (y 1))
lemma baz {u : Config 2 → ℝ} (hu : Test u) : (∑ k ∈ range nF, ∫ y, ph s A k (y 0) * ph s A k (y 1) * u y)^2 ≤ pI s A * ∫ y, wp s A y * u y^2 := by
  have w : Weight (wp s A) := wp_w s A (N := 2) 0 1
  have i (k) : Integrable fun y : Config 2 => ph s A k (y 0) * ph s A k (y 1) * u y := (hu.rapid.slow_mul ((ph_r H P k).pair (ph_r H P k)).slow).integrable
  obtain ⟨I, e⟩ := pI_eq H P
  --> I : Integrable (fun y => (∑ k ∈ range nF, gs s A k (y 0) * gs s A k (y 1)) ^ 2 * om s A ‖y 0 - y 1‖) volume
  --> e : ∫ (y : Config 2), (fun y => (∑ k ∈ range nF, gs s A k (y 0) * gs s A k (y 1)) ^ 2 * om s A ‖y 0 - y 1‖) y = pI s A
  have iw : Integrable fun y => wp s A y * u y^2 := by fun_prop
  have := integral_mono_ae ((integrable_finsetSum (range nF) fun k _ => i k).const_mul (2*0)) iw
  --> this : ((fun x => 2 * 0 * ∑ i ∈ range nF, ph s A i (x 0) * ph s A i (x 1) * u x) ≤ᵐ[volume] fun y => wp s A y * u y ^ 2) → ∫ (x : Config 2), 2 * 0 * ∑ i ∈ range nF, ph s A i (x 0) * ph s A i (x 1) * u x ≤ ∫ (x : Config 2), wp s A x * u x ^ 2
  have k (t : ℝ) : ∫ y, 2 * t * ∑ k ∈ range nF, ph s A k (y 0) * ph s A k (y 1) * u y ≤ _ :=
    integral_mono_ae ((integrable_finsetSum _ fun k _ => i k).const_mul _) ((I.const_mul (t^2)).fun_add iw) (by
      --> t : ℝ
      --> ⊢ (fun y => 2 * t * ∑ k ∈ range nF, …) ≤ᵐ[volume] fun i => t ^ 2 * ((∑ k ∈ range nF, gs s A k (i 0) * gs s A k (i 1)) ^ 2 * om s A ‖i 0 - i 1‖) + wp s A i * u i ^ 2
      filter_upwards [ae_distinct] with y hy
      --> y : Config 2;  hy : ∀ (i j : Fin 2), i ≠ j → y i ≠ y j
      --> ⊢ … ≤ t ^ 2 * ((∑ k ∈ range nF, gs s A k (y 0) * gs s A k (y 1)) ^ 2 * om s A ‖y 0 - y 1‖) + wp s A y * u y ^ 2
      have r := norm_sub_pos_iff.2 (hy 0 1 (by simp))
      --> r : 0 < ‖y 0 - y 1‖
      have o := P.o.trans (P.mono le_rfl r.le)
      --> o : 0 ≤ om s A ‖y 0 - y 1‖
      simp only [wp, ph, mul_mul_mul_comm (zi s A (y 0)) (gs _ _ _ _), ← sum_mul, ← mul_sum]
      --> ⊢ 2 * t * ((zi s A (y 0) * zi s A (y 1) * ∑ i ∈ range nF, gs s A i (y 0) * gs s A i (y 1)) * u y) ≤ … + zi s A (y 0) * zi s A (y 1) * (1 / ‖y 0 - y 1‖ - softCoulomb (zmu s A) ‖y 0 - y 1‖) * u y ^ 2
      generalize ∑ k ∈ range nF, gs s A k (y 0) * gs s A k (y 1) = F
      --> F : ℝ  ⊢ 2 * t * (zi s A (y 0) * zi s A (y 1) * F * u y) ≤ t ^ 2 * (F ^ 2 * om s A ‖y 0 - y 1‖) + …
      unfold zi; split_ifs with a b
      --> a : zone s (cOf (y 0)) = A;  b : zone s (cOf (y 1)) = A
      --> ⊢ 2 * t * (1 * 1 * F * u y) ≤ … + 1 * 1 * … * u y ^ 2
      · have := P.one r (by linarith [(P.zz a).2, (P.zz b).2, norm_sub_le_norm_sub_add_norm_sub (y 0) (pt (nX A)) (y 1), norm_sub_rev (y 1) (pt (nX A))])
        --> this : 1 ≤ om s A ‖y 0 - y 1‖ * (1 / ‖y 0 - y 1‖ - softCoulomb (zmu s A) ‖y 0 - y 1‖)
        apply le_of_mul_le_mul_left _ (o.lt_of_ne fun z => by rw [← z] at this; /-> this : 1 ≤ 0 * (1 / ‖y 0 - y 1‖ - softCoulomb (zmu s A) ‖y 0 - y 1‖);  z : 0 = om s A ‖y 0 - y 1‖  ⊢ False -/ linarith)
        --> ⊢ om s A ‖y 0 - y 1‖ * (2 * t * (1 * 1 * F * u y)) ≤ om s A ‖y 0 - y 1‖ * (… + …)
        linear_combination u y^2 * this + sq_nonneg (t*F*om s A ‖y 0 - y 1‖ - u y)
      --> a : zone s (cOf (y 0)) = A;  b : ¬zone s (cOf (y 1)) = A
      --> ⊢ 2 * t * (1 * 0 * F * u y) ≤ … + 1 * 0 * … * u y ^ 2
      all_goals simp only [mul_zero, zero_mul]; positivity)
  --> k : ∀ (t : ℝ), ∫ (y : Config 2), 2 * t * ∑ k ∈ range nF, ph s A k (y 0) * ph s A k (y 1) * u y ≤ ∫ (x : Config 2), t ^ 2 * ((∑ k ∈ range nF, gs s A k (x 0) * gs s A k (x 1)) ^ 2 * om s A ‖x 0 - x 1‖) + wp s A x * u x ^ 2
  simp only [integral_add (I.const_mul _) iw, integral_const_mul, e, integral_finsetSum _ fun k _ => i k] at k
  --> k : ∀ (t : ℝ), 2 * t * ∑ i ∈ range nF, ∫ (a : Config 2), ph s A i (a 0) * ph s A i (a 1) * u a ≤ t ^ 2 * pI s A + ∫ (a : Config 2), wp s A a * u a ^ 2
  generalize ∑ k ∈ range nF, ∫ y, ph s A k (y 0) * ph s A k (y 1) * u y = z at *
  --> z : ℝ;  k : ∀ (t : ℝ), 2 * t * z ≤ t ^ 2 * pI s A + ∫ (a : Config 2), wp s A a * u a ^ 2
  --> ⊢ z ^ 2 ≤ pI s A * ∫ (y : Config 2), wp s A y * u y ^ 2
  have := discrim_le_zero (a := pI s A) (b := -2*z) (c := ∫ y, wp s A y * u y^2) fun t => by linarith [k t]
  --> this : discrim (pI s A) (-2 * z) (∫ (y : Config 2), wp s A y * u y ^ 2) ≤ 0
  unfold discrim at this; /-> this : (-2 * z) ^ 2 - 4 * pI s A * ∫ (y : Config 2), wp s A y * u y ^ 2 ≤ 0 -/ linarith
open Fock in
lemma pair_le {ψ : Config 23 → ℝ} (t : Test ψ) (p : Pauli 12 ψ) (n : ∫ x, ψ x^2 = 1) :
    gain s A + spinRdm₁ 12 ψ 0 (orb s A) (orb s A) + spinRdm₁ 12 ψ 1 (orb s A) (orb s A) - 2 * gam s A ≤
      ∑ i with spin 12 i = 0, ∑ j with spin 12 j = 1 ∧ j ≠ i, ∫ x, wp s A ![x i, x j] * ψ x ^ 2 := by
  have r := ph_r H P
  --> r : ∀ (k : ℕ), Rapid (ph s A k)
  have l := lift_pairs (I := range nF) (M := fun _ _ => (pI s A)⁻¹) (f := ph s A) (g := ph s A) (w := wp s A) 0 1 p t (wp_w s A (N := 2) 0 1) (fun k _ => ⟨r k, r k⟩) fun u hu _ => by
    --> u : (Fin 2 → Space) → ℝ;  hu : Test u;  x✝ : 0 = 1 → Pauli 2 u
    --> ⊢ ∑ a ∈ range nF, ∑ b ∈ range nF, (pI s A)⁻¹ * ((∫ (y : Fin 2 → Space), ph s A a (y 0) * ph s A a (y 1) * u y) * ∫ (y : Fin 2 → Space), ph s A b (y 0) * ph s A b (y 1) * u y) ≤ ∫ (y : Config 2), wp s A y * u y ^ 2
    simp only [← mul_sum, ← sum_mul, ← sq]; /-> ⊢ (pI s A)⁻¹ * (∑ i ∈ range nF, ∫ (y : Fin 2 → Space), ph s A i (y 0) * ph s A i (y 1) * u y) ^ 2 ≤ … -/ exact (inv_mul_le_iff₀ P.I).2 (baz H P hu)
  --> l : ∑ a ∈ range nF, ∑ b ∈ range nF, (pI s A)⁻¹ * spinRdm₂ 12 ψ 0 1 (ph s A a) (ph s A a) (ph s A b) (ph s A b) ≤ ∑ i with spin 12 i = 0, ∑ j with spin 12 j = 1 ∧ j ≠ i, ∫ (x : Config 23), wp s A ![x i, x j] * ψ x ^ 2
  simp only [← mul_sum, ← inner_destroy₂ 0 1 p t.rapid (r _) (r _) (r _) (r _), ← inner_sum, ← sum_inner, real_inner_self_eq_norm_sq, inv_mul_le_iff₀ P.I] at l
  --> l : ‖∑ i ∈ range nF, (destroy 1 (ph s A i)) ((destroy 0 (ph s A i)) (embed 12 ψ))‖ ^ 2 ≤ pI s A * …
  have N : ‖embed 12 ψ‖ = 1 := by rw [norm_eq_sqrt_real_inner, inner_embed p t.rapid t.rapid]; /-> ⊢ √(∫ (x : Config 23), ψ x * ψ x) = 1 -/ simp [← sq, n]
  have e (F : ℕ → ℝ) : ∑ p ∈ range nP, pW s A nF p * F p = ∑ k ∈ range nF, wa s A k * ∑ p ∈ range nP, pW s A k p * F p := by
    simp only [mul_sum]; rw [sum_comm]; refine scg fun p _ => ?_
    --> p : ℕ;  x✝ : p < nP  ⊢ pW s A nF p * F p = ∑ x ∈ range nF, wa s A x * (pW s A x p * F p)
    rw [pW, if_neg (lt_irrefl _), sum_mul]; /-> ⊢ ∑ i ∈ range nF, (∑ q ∈ range nP, pC s A i q * pa s A q) * pC s A i p * F p = … -/ exact scg fun k hk => by simp only [wa, pW, if_pos hk, mul_assoc]
  have f : gain s A + _ ≤ _ := fock N (chi_r s A) (chi_sq H P) (a := wa s A) (o := wo s A) (fun k _ => r k)
    (funext fun y => by rw [ph, gs, e, mul_sum]; exact scg fun _ _ => mul_left_comm _ _ _) (by simp only [sq]; exact e _) (fun k _ => wn_le H P k)
    (fun k _ => by
      --> k : ℕ;  x✝ : k < nF + 1
      --> ⊢ |∫ (y : Space), (ph s A k y - wa s A k * chi s A y) * chi s A y| ≤ wo s A k
      have := r k
      --> this : Rapid (ph s A k)
      simp (disch := fun_prop) only [sub_mul, mul_assoc, integral_sub, integral_const_mul, chi_sq H P, mul_one]; exact wa_le H P k) P.I (pcc.eq_1 s A) P.c P.cg l
  --> f : gain s A + gam s A * (‖(destroy 0 (chi s A)) (embed 12 ψ)‖ ^ 2 + ‖(destroy 1 (chi s A)) (embed 12 ψ)‖ ^ 2 - 2) ≤ ∑ i with spin 12 i = 0, ∑ j with spin 12 j = 1 ∧ j ≠ i, ∫ (x : Config 23), wp s A ![x i, x j] * ψ x ^ 2
  have d (σ) : spinRdm₁ 12 ψ σ (orb s A) (orb s A) = gam s A * ‖destroy σ (chi s A) (embed 12 ψ)‖^2 := by
    have g := P.c.trans_lt P.cg
    --> g : 0 < gam s A
    have := destroy_sum (I := range 1) σ (embed 12 ψ) (fun _ _ => orb_rapid s A) fun _ => (√(gam s A))⁻¹
    --> this : (destroy σ fun y => ∑ a ∈ range 1, (√(gam s A))⁻¹ * orb s A y) (embed 12 ψ) = ∑ a ∈ range 1, (√(gam s A))⁻¹ • (destroy σ (orb s A)) (embed 12 ψ)
    simp only [sum_range_one] at this
    --> this : (destroy σ fun y => (√(gam s A))⁻¹ * orb s A y) (embed 12 ψ) = …
    unfold chi
    --> ⊢ spinRdm₁ 12 ψ σ (orb s A) (orb s A) = gam s A * ‖(destroy σ fun y => (√(gam s A))⁻¹ * orb s A y) (embed 12 ψ)‖ ^ 2
    rw [this, ← inner_destroy₁ σ p t.rapid (orb_rapid _ _) (orb_rapid _ _), real_inner_self_eq_norm_sq]
    --> ⊢ ‖(destroy σ (orb s A)) (embed 12 ψ)‖ ^ 2 = gam s A * ‖(√(gam s A))⁻¹ • (destroy σ (orb s A)) (embed 12 ψ)‖ ^ 2
    simp [norm_smul, mul_pow, g.le, g.ne']
  rw [d, d]; /-> ⊢ gain s A + gam s A * ‖(destroy 0 (chi s A)) (embed 12 ψ)‖ ^ 2 + gam s A * ‖(destroy 1 (chi s A)) (embed 12 ψ)‖ ^ 2 - 2 * gam s A ≤ … -/ linarith
end
end W
end
end

-- Module Low
def Low.Facts : Prop :=
  ((4 : ℕ) ≤ (Numerics.«nK»)) ∧
  True
section
noncomputable section
namespace W
open QM Numerics Finset Real
variable {s : ℕ}
lemma pairs_le (P : Pair.Facts) (hs : s < 2) {x : Config 23} (hx : ∀ i j, i ≠ j → x i ≠ x j) :
    ∑ A ∈ range 4, ∑ i with spin 12 i = 0, ∑ j with spin 12 j = 1 ∧ j ≠ i, wp s A ![x i, x j] ≤
    ∑ i, ∑ j ∈ Iio i, (1/‖x i - x j‖ - softCoulomb (1/√(wx s (x i) + wx s (x j))) ‖x i - x j‖) := by
  rw [sum_comm, sum_comm' (s := univ) (t := Iio) (s' := Ioi) (t' := univ) (by simp)]
  --> ⊢ ∑ y with spin 12 y = 0, ∑ x_1 ∈ range 4, ∑ j with spin 12 j = 1 ∧ j ≠ y, wp s x_1 ![x y, x j] ≤ ∑ y, ∑ x_1 > y, (1 / ‖x x_1 - x y‖ - softCoulomb (1 / √(wx s (x x_1) + wx s (x y))) ‖x x_1 - x y‖)
  have p (i j) (h : j ∈ Ioi i) (μ) := sub_nonneg.2 (softCoulomb_le μ (norm_sub_pos_iff.2 (hx j i (mem_Ioi.1 h).ne')))
  --> p : ∀ (i j : Fin 23), j ∈ Ioi i → ∀ (μ : ℝ), 0 ≤ 1 / ‖x j - x i‖ - softCoulomb μ ‖x j - x i‖
  refine (sum_le_sum fun i hi => ?_).trans (sum_le_univ_sum_of_nonneg fun i => sum_nonneg fun j hj => p i j hj _)
  --> i : Fin 23;  hi : i ∈ {i | spin 12 i = 0}
  --> ⊢ ∑ x_1 ∈ range 4, ∑ j with spin 12 j = 1 ∧ j ≠ i, wp s x_1 ![x i, x j] ≤ ∑ x_1 > i, (1 / ‖x x_1 - x i‖ - softCoulomb (1 / √(wx s (x x_1) + wx s (x i))) ‖x x_1 - x i‖)
  have S : ({j | spin 12 j = 1 ∧ j ≠ i} : Finset _) ⊆ Ioi i := fun j hj => by simp [spin] at hi hj ⊢; /-> j : Fin 23;  hi : ↑i < 12;  hj : 12 ≤ ↑j ∧ ¬j = i  ⊢ i < j -/ omega
  --> S : {j | spin 12 j = 1 ∧ j ≠ i} ⊆ Ioi i
  rw [sum_comm]; refine (sum_le_sum fun j hj => ?_).trans (sum_le_sum_of_subset_of_nonneg S fun j hj _ => p i j hj _)
  --> j : Fin 23;  hj : j ∈ {j | spin 12 j = 1 ∧ j ≠ i}
  --> ⊢ ∑ x_1 ∈ range 4, wp s x_1 ![x i, x j] ≤ 1 / ‖x j - x i‖ - softCoulomb (1 / √(wx s (x j) + wx s (x i))) ‖x j - x i‖
  simp only [wp, Matrix.cons_val_zero, Matrix.cons_val_one, zi.eq_1 _ _ (x i), ite_mul, one_mul, zero_mul, sum_ite_eq, mem_range]
  --> ⊢ (if zone s (cOf (x i)) < 4 then zi s (zone s (cOf (x i))) (x j) * (1 / ‖x i - x j‖ - softCoulomb (zmu s (zone s (cOf (x i)))) ‖x i - x j‖) else 0) ≤ …
  have p := p i j (S hj)
  --> p : ∀ (μ : ℝ), 0 ≤ 1 / ‖x j - x i‖ - softCoulomb μ ‖x j - x i‖
  unfold zi; split_ifs with a b
  --> a : zone s (cOf (x i)) < 4;  b : zone s (cOf (x j)) = zone s (cOf (x i))
  --> ⊢ 1 * (1 / ‖x i - x j‖ - softCoulomb (zmu s (zone s (cOf (x i)))) ‖x i - x j‖) ≤ 1 / ‖x j - x i‖ - softCoulomb (1 / √(wx s (x j) + wx s (x i))) ‖x j - x i‖
  · have P := pf P hs a; have := P.w
    --> P : PF s (zone s (cOf (x i)));  this : 0 < zw s (zone s (cOf (x i)))
    rw [one_mul, norm_sub_rev]; refine sub_le_sub_left (softCoulomb_mono _ ?_) _
    --> ⊢ 1 / √(wx s (x j) + wx s (x i)) ≤ zmu s (zone s (cOf (x i)))
    unfold zmu; gcongr; /-> ⊢ zw s (zone s (cOf (x i))) ≤ wx s (x j) -/ exacts [(P.zz b).1, (P.zz rfl).1]
  --> a : zone s (cOf (x i)) < 4;  b : ¬zone s (cOf (x j)) = zone s (cOf (x i))
  --> ⊢ 0 * (1 / ‖x i - x j‖ - softCoulomb (zmu s (zone s (cOf (x i)))) ‖x i - x j‖) ≤ 1 / ‖x j - x i‖ - softCoulomb (1 / √(wx s (x j) + wx s (x i))) ‖x j - x i‖
  · rw [zero_mul]; /-> ⊢ 0 ≤ 1 / ‖x j - x i‖ - softCoulomb (1 / √(wx s (x j) + wx s (x i))) ‖x j - x i‖ -/ exact p _
  --> a : ¬zone s (cOf (x i)) < 4
  --> ⊢ 0 ≤ 1 / ‖x j - x i‖ - softCoulomb (1 / √(wx s (x j) + wx s (x i))) ‖x j - x i‖
  · exact p _
theorem lower (H : HH) (C : Cell.Facts) (T : Tree.Facts) (E : Ext.Facts) (R : Rad.Facts) (P : Pair.Facts) (h : Low.Facts) (hs : s < 2)
    {ψ} (hψ : (molecule 23 12 nuclei).IsState ψ) : Elow s ≤ (molecule 23 12 nuclei).energy ψ + lam s * mean (fun x => ∑ i, cos (1.8 * x i 1)) ψ := by
  obtain ⟨a, b, p, n⟩ := hψ
  --> a : ContDiff ℝ (↑⊤) ψ;  b : HasCompactSupport ψ;  p : (molecule 23 12 nuclei).Allowed ψ
  --> n : ∫ (x : Fin 23 → Space), ψ x ^ 2 = 1
  have t : Test ψ := ⟨a, b⟩
  have sl := Vp_slow H s
  --> sl : Slow (Vp s)
  have wv : Weight (vv s) := by unfold vv; /-> ⊢ Weight fun x => Vp s x - ∑ A ∈ range 9, eps A * (1 / ‖x - pt (nX A)‖ ^ 2) -/ fun_prop
  have one (σ) := lift_spin (up := 12) (t := range nK) (M := fun a b => if a = b then 1 else 0) (e := 0) σ (by omega) t wv (fun k _ => orb_rapid s k) fun u hu => by
    --> σ : ℕ;  u : Space → ℝ;  hu : Test u
    --> ⊢ 0 * ∫ (y : Space), u y ^ 2 ≤ form₁ (vv s) u u + ∑ a ∈ range nK, ∑ b ∈ range nK, (if a = b then 1 else 0) * ((∫ (y : Space), orb s a y * u y) * ∫ (y : Space), orb s b y * u y)
    have a := one_le H C T E hs hu
    --> a : 0 ≤ ((kap * ∫ (x : Space), gradSq u x) + ∫ (x : Space), Vp s x * u x ^ 2) + ∑ k ∈ range nK, (∫ (x : Space), orb s k x * u x) ^ 2
    have b := sle fun A hA => mul_le_mul_of_nonneg_left (hardy hu (pt (nX A))) (R.1.2.2.1 A hA).le
    --> b : ∑ i ∈ range 9, eps i * ∫ (x : Space), 1 / ‖x - pt (nX i)‖ ^ 2 * u x ^ 2 ≤ ∑ i ∈ range 9, eps i * (4 * ∫ (x : Space), gradSq u x)
    have g : 0 ≤ ∫ x, gradSq u x := by unfold gradSq; /-> ⊢ 0 ≤ ∫ (x : Space), ∑ k, pd (unit k) u x ^ 2 -/ positivity
    rw [form₁_self wv hu.trial, scg (g := fun k => (∫ x, orb s k x * u x)^2) fun k hk => by simp [hk, sq]]
    --> ⊢ 0 * ∫ (y : Space), u y ^ 2 ≤ ((∫ (x : Space), gradSq u x) / 2 + ∫ (x : Space), vv s x * u x ^ 2) + ∑ i ∈ range nK, (∫ (x : Space), orb s i x * u x) ^ 2
    simp only [vv, sub_mul, sum_mul, mul_assoc]
    --> ⊢ 0 * ∫ (y : Space), u y ^ 2 ≤ ((∫ (x : Space), gradSq u x) / 2 + ∫ (x : Space), Vp s x * u x ^ 2 - ∑ x_1 ∈ range 9, eps x_1 * (1 / ‖x - pt (nX x_1)‖ ^ 2 * u x ^ 2)) + …
    simp (disch := (intros; fun_prop)) only [integral_sub, integral_finsetSum, integral_const_mul]
    --> ⊢ 0 * ∫ (y : Space), u y ^ 2 ≤ (∫ (x : Space), gradSq u x) / 2 + ((∫ (a : Space), Vp s a * u a ^ 2) - ∑ x ∈ range 9, eps x * ∫ (a : Space), 1 / ‖a - pt (nX x)‖ ^ 2 * u a ^ 2) + …
    rw [← sum_mul] at b
    --> b : … ≤ (∑ i ∈ range 9, eps i) * (4 * ∫ (x : Space), gradSq u x)
    linear_combination a + b + (∫ x, gradSq u x) * R.1.2.2.2
  --> one : ∀ (σ : ℕ), (↑(spinCount 23 12 σ) * 0 * ∫ (x : Config 23), ψ x ^ 2) - ∑ a ∈ range nK, ∑ b ∈ range nK, (if a = b then 1 else 0) * spinRdm₁ 12 ψ σ (orb s a) (orb s b) ≤ ∑ i with spin 12 i = σ, ((∫ (x : Config 23), gradSqOf i ψ x) / 2 + ∫ (x : Config 23), vv s (x i) * ψ x ^ 2)
  have o := add_spins (one 0) (one 1)
  --> o : (↑(spinCount 23 12 0) * 0 * ∫ (x : Config 23), ψ x ^ 2) - ∑ a ∈ range nK, ∑ b ∈ range nK, (if a = b then 1 else 0) * spinRdm₁ 12 ψ 0 (orb s a) (orb s b) + ((↑(spinCount 23 12 1) * 0 * ∫ (x : Config 23), ψ x ^ 2) - ∑ a ∈ range nK, ∑ b ∈ range nK, (if a = b then 1 else 0) * spinRdm₁ 12 ψ 1 (orb s a) (orb s b)) ≤ ∑ i, ((∫ (x : Config 23), gradSqOf i ψ x) / 2 + ∫ (x : Config 23), vv s (x i) * ψ x ^ 2)
  simp +contextual only [mul_zero, zero_mul, ite_mul, one_mul, sum_ite_eq, if_true, sum_add_distrib] at o
  --> o : 0 - ∑ x ∈ range nK, spinRdm₁ 12 ψ 0 (orb s x) (orb s x) + (0 - ∑ x ∈ range nK, spinRdm₁ 12 ψ 1 (orb s x) (orb s x)) ≤ ∑ x, (∫ (x_1 : Config 23), gradSqOf x ψ x_1) / 2 + ∑ x, ∫ (x_1 : Config 23), vv s (x_1 x) * ψ x_1 ^ 2
  have k := sle (n := nK) (f := fun k => (if k < 4 then gain s k else 0) + spinRdm₁ 12 ψ 0 (orb s k) (orb s k) + spinRdm₁ 12 ψ 1 (orb s k) (orb s k) - 2 * gam s k)
    (g := fun A => if A < 4 then ∑ i with spin 12 i = 0, ∑ j with spin 12 j = 1 ∧ j ≠ i, ∫ x, wp s A ![x i, x j] * ψ x ^ 2 else 0) fun k _ => by
      --> k : ℕ;  x✝ : k < nK
      --> ⊢ (if k < 4 then gain s k else 0) + spinRdm₁ 12 ψ 0 (orb s k) (orb s k) + spinRdm₁ 12 ψ 1 (orb s k) (orb s k) - 2 * gam s k ≤ if k < 4 then ∑ i with spin 12 i = 0, ∑ j with spin 12 j = 1 ∧ j ≠ i, ∫ (x : Fin 23 → Space), wp s k ![x i, x j] * ψ x ^ 2 else 0
      split_ifs with c
      --> c : k < 4
      --> ⊢ gain s k + spinRdm₁ 12 ψ 0 (orb s k) (orb s k) + spinRdm₁ 12 ψ 1 (orb s k) (orb s k) - 2 * gam s k ≤ …
      · exact pair_le H (pf P hs c) t p n
      --> c : ¬k < 4
      --> ⊢ 0 + spinRdm₁ 12 ψ 0 (orb s k) (orb s k) + spinRdm₁ 12 ψ 1 (orb s k) (orb s k) - 2 * gam s k ≤ 0
      have this (σ) := spinRdm₁_le σ p t.rapid (orb_rapid s k)
      --> this : ∀ (σ : ℕ), spinRdm₁ 12 ψ σ (orb s k) (orb s k) ≤ (∫ (y : Space), orb s k y ^ 2) * ∫ (x : Config 23), ψ x ^ 2
      rw [n] at this; simp only [sq, orb_sq H] at this; /-> this : ∀ (σ : ℕ), spinRdm₁ 12 ψ σ (orb s k) (orb s k) ≤ gam s k * 1 -/ linarith [this 0, this 1]
  --> k : ∑ i ∈ range nK, ((if i < 4 then gain s i else 0) + spinRdm₁ 12 ψ 0 (orb s i) (orb s i) + spinRdm₁ 12 ψ 1 (orb s i) (orb s i) - 2 * gam s i) ≤ ∑ i ∈ range nK, if i < 4 then ∑ i_1 with spin 12 i_1 = 0, ∑ j with spin 12 j = 1 ∧ j ≠ i_1, ∫ (x : Fin 23 → Space), wp s i ![x i_1, x j] * ψ x ^ 2 else 0
  simp only [sum_sub_distrib, sum_add_distrib, sum_lt h.1, ← mul_sum] at k
  --> k : ∑ i ∈ range 4, gain s i + ∑ x ∈ range nK, spinRdm₁ 12 ψ 0 (orb s x) (orb s x) + ∑ x ∈ range nK, spinRdm₁ 12 ψ 1 (orb s x) (orb s x) - 2 * ∑ i ∈ range nK, gam s i ≤ ∑ i ∈ range 4, …
  have wm := (regular_molecule 23 12 nuclei).weight
  --> wm : Weight (molecule 23 12 nuclei).potential
  have I {f : Config 23 → ℝ} (h : Weight f) : Integrable fun x => f x * ψ x^2 := by fun_prop
  have i1 (i : Fin 23) := I (f := fun x => vv s (x i)) (by fun_prop)
  --> i1 : ∀ (i : Fin 23), Integrable (fun x => vv s (x i) * ψ x ^ 2) volume
  have i2 (A i j) := I (wp_w s A i j)
  --> i2 : ∀ (A : ℕ) (i j : Fin 23), Integrable (fun x => wp s A ![x i, x j] * ψ x ^ 2) volume
  have i3 := I (f := fun x => ∑ i, cos (1.8 * x i 1)) (by fun_prop)
  --> i3 : Integrable (fun x => (∑ i, cos (1.8 * (x i).ofLp 1)) * ψ x ^ 2) volume
  have j1 := integrable_finsetSum univ fun i _ => i1 i
  --> j1 : Integrable (fun a => ∑ i, vv s (a i) * ψ a ^ 2) volume
  have j2 (A i) := integrable_finsetSum {j | spin 12 j = 1 ∧ j ≠ i} fun j _ => i2 A i j
  --> j2 : ∀ (A : ℕ) (i : Fin 23), Integrable (fun a => ∑ i_1 with spin 12 i_1 = 1 ∧ i_1 ≠ i, wp s A ![a i, a i_1] * ψ a ^ 2) volume
  have j3 (A) := integrable_finsetSum {i | spin 12 i = 0} fun i _ => j2 A i
  --> j3 : ∀ (A : ℕ), Integrable (fun a => ∑ i with spin 12 i = 0, ∑ i_1 with spin 12 i_1 = 1 ∧ i_1 ≠ i, wp s A ![a i, a i_1] * ψ a ^ 2) volume
  have j4 := integrable_finsetSum (range 4) fun A _ => j3 A
  --> j4 : Integrable (fun a => ∑ i ∈ range 4, ∑ i_1 with spin 12 i_1 = 0, ∑ i_2 with spin 12 i_2 = 1 ∧ i_2 ≠ i_1, wp s i ![a i_1, a i_2] * ψ a ^ 2) volume
  have j5 := I (.const (23 * mu s - Jq s / 2 + Enn))
  --> j5 : Integrable (fun x => (23 * mu s - Jq s / 2 + Enn) * ψ x ^ 2) volume
  have m := integral_mono_ae ((j1.fun_add j5).fun_add j4) ((I wm).fun_add (i3.const_mul (lam s))) (by
    --> ⊢ (fun i => ∑ i_1, vv s (i i_1) * ψ i ^ 2 + (23 * mu s - Jq s / 2 + Enn) * ψ i ^ 2 + ∑ i_1 ∈ range 4, ∑ i_2 with spin 12 i_2 = 0, ∑ i_3 with spin 12 i_3 = 1 ∧ i_3 ≠ i_2, wp s i_1 ![i i_2, i i_3] * ψ i ^ 2) ≤ᵐ[volume] fun i => (molecule 23 12 nuclei).potential i * ψ i ^ 2 + lam s * ((∑ i_1, cos (1.8 * (i i_1).ofLp 1)) * ψ i ^ 2)
    filter_upwards [ons H R hs, ae_distinct] with x a b
    --> x : Config 23
    --> a : ∑ i, vv s (x i) + (23 * mu s - Jq s / 2 + Enn) + ∑ i, ∑ j < i, (1 / ‖x i - x j‖ - softCoulomb (1 / √(wx s (x i) + wx s (x j))) ‖x i - x j‖) ≤ (molecule 23 12 nuclei).potential x + lam s * ∑ i, cos (1.8 * (x i).ofLp 1)
    --> b : ∀ (i j : Fin 23), i ≠ j → x i ≠ x j
    --> ⊢ ∑ i, vv s (x i) * ψ x ^ 2 + (23 * mu s - Jq s / 2 + Enn) * ψ x ^ 2 + ∑ i ∈ range 4, ∑ i_1 with spin 12 i_1 = 0, ∑ i_2 with spin 12 i_2 = 1 ∧ i_2 ≠ i_1, wp s i ![x i_1, x i_2] * ψ x ^ 2 ≤ (molecule 23 12 nuclei).potential x * ψ x ^ 2 + lam s * ((∑ i, cos (1.8 * (x i).ofLp 1)) * ψ x ^ 2)
    simp only [← sum_mul]; /-> ⊢ (∑ i, vv s (x i)) * ψ x ^ 2 + … + (∑ i ∈ range 4, ∑ i_1 with spin 12 i_1 = 0, ∑ i_2 with spin 12 i_2 = 1 ∧ i_2 ≠ i_1, wp s i ![x i_1, x i_2]) * ψ x ^ 2 ≤ … -/ linear_combination ψ x^2 * a + ψ x^2 * pairs_le P hs b)
  --> m : ∫ (x : Config 23), ∑ i, vv s (x i) * ψ x ^ 2 + (23 * mu s - Jq s / 2 + Enn) * ψ x ^ 2 + ∑ i ∈ range 4, ∑ i_1 with spin 12 i_1 = 0, ∑ i_2 with spin 12 i_2 = 1 ∧ i_2 ≠ i_1, wp s i ![x i_1, x i_2] * ψ x ^ 2 ≤ ∫ (x : Config 23), (molecule 23 12 nuclei).potential x * ψ x ^ 2 + lam s * ((∑ i, cos (1.8 * (x i).ofLp 1)) * ψ x ^ 2)
  rw [integral_add (j1.fun_add j5) j4, integral_add j1 j5, integral_add (I wm) (i3.const_mul _)] at m
  --> m : ((∫ (a : Config 23), ∑ i, vv s (a i) * ψ a ^ 2) + ∫ (a : Config 23), (23 * mu s - Jq s / 2 + Enn) * ψ a ^ 2) + ∫ (a : Config 23), ∑ i ∈ range 4, ∑ i_1 with spin 12 i_1 = 0, ∑ i_2 with spin 12 i_2 = 1 ∧ i_2 ≠ i_1, wp s i ![a i_1, a i_2] * ψ a ^ 2 ≤ (∫ (a : Config 23), (molecule 23 12 nuclei).potential a * ψ a ^ 2) + ∫ (a : Config 23), lam s * ((∑ i, cos (1.8 * (a i).ofLp 1)) * ψ a ^ 2)
  simp only [integral_const_mul, n, integral_finsetSum _ fun i _ => i1 i, integral_finsetSum _ fun i _ => j3 i, integral_finsetSum _ fun i _ => j2 _ i, integral_finsetSum _ fun i _ => i2 _ _ i] at m
  --> m : (∑ i, ∫ (a : Config 23), vv s (a i) * ψ a ^ 2) + (23 * mu s - Jq s / 2 + Enn) * 1 + ∑ x ∈ range 4, ∑ x_1 with spin 12 x_1 = 0, ∑ i with spin 12 i = 1 ∧ i ≠ x_1, ∫ (a : Config 23), wp s x ![a x_1, a i] * ψ a ^ 2 ≤ … + lam s * ∫ (a : Config 23), (∑ x, cos (1.8 * (a x).ofLp 1)) * ψ a ^ 2
  rw [energy_eq wm t.trial, Elow, mean]
  --> ⊢ 23 * mu s - Jq s / 2 + Enn + ∑ A ∈ range 4, gain s A - 2 * ∑ k ∈ range nK, gam s k ≤ (∑ i, (∫ (x : Config 23), gradSqOf i ψ x) / (2 * (molecule 23 12 nuclei).mass i) + ∫ (x : Fin 23 → Space), (molecule 23 12 nuclei).potential x * ψ x ^ 2) + lam s * ∫ (x : Fin 23 → Space), (∑ i, cos (1.8 * (x i).ofLp 1)) * ψ x ^ 2
  simp only [show ∀ i, (molecule 23 12 nuclei).mass i = 1 from fun _ => rfl, mul_one]
  --> ⊢ … ≤ (∑ x, (∫ (x_1 : Config 23), gradSqOf x ψ x_1) / 2 + …) + lam s * ∫ (x : Fin 23 → Space), (∑ x_1, cos (1.8 * (x x_1).ofLp 1)) * ψ x ^ 2
  linarith
end W
end
end

-- Module Up
def Up.Facts : Prop :=
  (∀ «p» : ℕ, «p» < (Numerics.«hM») → ((0 : ℝ) < (Numerics.«hA» «p»))) ∧
  (∀ «s» : ℕ, «s» < (2 : ℕ) → (∀ «i» : ℕ, «i» < (12 : ℕ) → ((0 : ℝ) < (Numerics.«hW» «s» «i» «i»)))) ∧
  True
section
noncomputable section
namespace W
open QM Numerics Finset Real
def hb (p : ℕ) := gto (hA p) (pt (hX p)) (fun _ => 0)
lemma boys0_eq (x : ℝ) : boys0 x = boys 0 x := by
  unfold boys0; split_ifs with h; /-> h : x < 1e-5  ⊢ boys 0 x = boys 0 x -/ rfl
  --> h : ¬x < 1e-5  ⊢ √π / 2 * erf √x / √x = boys 0 x
  have hx : 0 < x := by norm_num at h; /-> h : 1 / 100000 ≤ x -/ linarith
  have := softCoulomb_eq_erf 1 (sqrt_pos.2 hx).ne'
  --> this : softCoulomb 1 √x = erf (1 * √x) / √x
  rw [softCoulomb_eq_boys, sq_sqrt hx.le] at this
  --> this : 2 * 1 / √π * boys 0 (1 ^ 2 * x) = erf (1 * √x) / √x
  simp only [one_pow, one_mul] at this
  --> this : 2 * 1 / √π * boys 0 x = erf √x / √x
  rw [mul_div_assoc, ← this]; /-> ⊢ √π / 2 * (2 * 1 / √π * boys 0 x) = boys 0 x -/ field_simp
lemma tri (n : ℕ) (f : ℕ → ℕ → ℝ) : ∑ p ∈ range n, ∑ q ∈ range n, f p q = ∑ p ∈ range n, ∑ q ∈ range (p+1), hw p q * (f p q + f q p) := by
  induction n with
  | zero => simp
  | succ n ih =>
    conv_rhs => rw [sum_range_succ, ← ih, sum_range_succ]
    rw [scg (f := fun q => hw n q * (f n q + f q n)) (g := fun q => f n q + f q n) fun i hi => by simp [hw, hi.ne']]
    simp [sum_range_succ, sum_add_distrib, hw]; ring
theorem upper (h : Up.Facts) : (molecule 23 12 nuclei).groundEnergy ≤ Eup := by
  obtain ⟨ha, hp, -⟩ := h
  --> ha : ∀ p < hM, 0 < hA p;  hp : ∀ s < 2, ∀ i < 12, 0 < hW s i i
  have tb : ∀ p < hM, Trial (hb p) := fun p hp => by have := ha p hp; unfold hb; /-> p : ℕ;  hp : p < hM;  this : 0 < hA p  ⊢ Trial (gto (hA p) (pt (hX p)) fun x => 0) -/ fun_prop (disch := assumption)
  have ab {p q} (hp : p < hM) (hq : q < hM) := add_pos (ha p hp) (ha q hq)
  --> ab : ∀ {p q : ℕ}, p < hM → q < hM → 0 < hA p + hA q
  have o (s n) (hs : s < 2) (hn : n ≤ 12) : Orbitals n (combine hM hb (hU s)) :=
    orbitals_of_gramSchmidt tb hS (hC s) (hW s) (fun p hp q hq => by simp [hb, gto_overlap (ab hp hq), hS, prod_range])
      (fun j _ i _ => by rw [hW]) (fun i p => by rw [hU]) fun i hi => hp s hs i (by omega)
  have o0 := o 0 12 (by omega) le_rfl
  --> o0 : Orbitals 12 (combine hM hb (hU 0))
  have o1 := o 1 11 (by omega) (by omega)
  --> o1 : Orbitals 11 (combine hM hb (hU 1))
  obtain ⟨t, pa, n⟩ := occupy_spec (N := 23) o0 o1 rfl
  --> t : Trial (occupy 23 12 (combine hM hb (hU 0)) (combine hM hb (hU 1)))
  --> pa : Pauli 12 (occupy 23 12 (combine hM hb (hU 0)) (combine hM hb (hU 1)))
  --> n : ∫ (x : Config 23), occupy 23 12 (combine hM hb (hU 0)) (combine hM hb (hU 1)) x ^ 2 = 1
  refine (regular_molecule _ _ _).groundEnergy_le ((smoothable_pauli 12).admits t pa) (by rw [n]; simp) (le_of_eq ?_)
  --> ⊢ (molecule 23 12 nuclei).energy (occupy 23 12 (combine hM hb (hU 0)) (combine hM hb (hU 1))) = Eup * ∫ (x : Config 23), occupy 23 12 (combine hM hb (hU 0)) (combine hM hb (hU 1)) x ^ 2
  rw [n, mul_one, ← form_self, (elements_molecule 23 12 nuclei).density (P := hD 0) (Q := hD 1) tb o0 o1 rfl (fun _ _ => rfl) (fun _ _ => rfl), enn_eq, Eup]
  congr 1
  --> ⊢ Enn + ∑ p ∈ range hM, ∑ q ∈ range hM, (hD 0 p q + hD 1 p q) * form₁ (fun y => -(List.map (fun n => n.1 / ‖y - n.2‖) nuclei).sum) (hb p) (hb q) = Enn + ∑ p ∈ range hM, ∑ q ∈ range hM, (hD 0 p q + hD 1 p q) * hH p q
  · congr 1
    --> ⊢ ∑ p ∈ range hM, ∑ q ∈ range hM, (hD 0 p q + hD 1 p q) * form₁ (fun y => -(List.map (fun n => n.1 / ‖y - n.2‖) nuclei).sum) (hb p) (hb q) = ∑ p ∈ range hM, ∑ q ∈ range hM, (hD 0 p q + hD 1 p q) * hH p q
    refine scg fun p hp => scg fun q hq => ?_
    --> p : ℕ;  hp : p < hM;  q : ℕ;  hq : q < hM  ⊢ … = (hD 0 p q + hD 1 p q) * hH p q
    have := tb p hp; have := tb q hq
    --> this✝ : Trial (hb p);  this : Trial (hb q)
    congr 1
    --> ⊢ form₁ (fun y => -(List.map (fun n => n.1 / ‖y - n.2‖) nuclei).sum) (hb p) (hb q) = hH p q
    simp only [nuc_sum]
    --> ⊢ form₁ (fun y => -∑ a ∈ range 9, nZ a / ‖y - pt (nX a)‖) (hb p) (hb q) = hH p q
    rw [form₁_eq (by fun_prop) ‹_› ‹_›, hH, sub_eq_add_neg]
    --> ⊢ ∑ k, (∫ (x : Space), pd (unit k) (hb p) x * pd (unit k) (hb q) x) / 2 + ∫ (x : Space), (-∑ a ∈ range 9, nZ a / ‖x - pt (nX a)‖) * (hb p x * hb q x) = ∑ k ∈ range 3, (∏ j ∈ range 3, if j = k then qm_slopes (hA p) (hX p j) 0 (hA q) (hX q j) 0 else qm_overlap (hA p) (hX p j) 0 (hA q) (hX q j) 0) / 2 + -∑ a ∈ range 9, nZ a * (2 * π * hK p q * boys 0 ((hA p + hA q) * ∑ k ∈ range 3, (hP p q k - nX a k) ^ 2))
    congr 1
    --> ⊢ ∑ k, (∫ (x : Space), pd (unit k) (hb p) x * pd (unit k) (hb q) x) / 2 = ∑ k ∈ range 3, (∏ j ∈ range 3, if j = k then qm_slopes (hA p) (hX p j) 0 (hA q) (hX q j) 0 else qm_overlap (hA p) (hX p j) 0 (hA q) (hX q j) 0) / 2
    · simp only [hb, gto_slopes (ab hp hq), sum_range, prod_range, pt_ap, Fin.val_inj]
    --> ⊢ ∫ (x : Space), (-∑ a ∈ range 9, nZ a / ‖x - pt (nX a)‖) * (hb p x * hb q x) = -∑ a ∈ range 9, nZ a * (2 * π * hK p q * boys 0 ((hA p + hA q) * ∑ k ∈ range 3, (hP p q k - nX a k) ^ 2))
    · simp only [neg_mul, integral_neg, sum_mul]
      --> ⊢ -∫ (a : Space), ∑ i ∈ range 9, nZ i / ‖a - pt (nX i)‖ * (hb p a * hb q a) = …
      rw [integral_finsetSum _ (by intros; /-> a✝ : i✝ ∈ range 9  ⊢ Integrable (fun a => nZ i✝ / ‖a - pt (nX i✝)‖ * (hb p a * hb q a)) volume -/ fun_prop)]
      --> ⊢ -∑ i ∈ range 9, ∫ (a : Space), … = …
      congr 1; refine scg fun a _ => ?_
      --> a : ℕ;  x✝ : a < 9  ⊢ ∫ (a_1 : Space), nZ a / ‖a_1 - pt (nX a)‖ * (hb p a_1 * hb q a_1) = …
      simp only [div_eq_mul_one_div (nZ a), mul_assoc (nZ a), integral_const_mul, hb, gto_coulomb (ab hp hq)]
      --> ⊢ nZ a * (2 * π / (hA p + hA q) * hermiteSum (hA p) (pt (hX p)) (fun x => 0) (hA q) (pt (hX q)) (fun x => 0) fun t => hermiteCoulomb 0 (hA p + hA q) t (productCentre (hA p) (pt (hX p)) (hA q) (pt (hX q)) - pt (nX a))) = …
      congr 1
      --> ⊢ … = 2 * π * hK p q * …
      simp [hermiteSum, hermiteCoulomb_zero, hK, hP, productCentre, sum_range_succ, prod_range_succ]; ring
  --> ⊢ (∑ p ∈ range hM, ∑ q ∈ range hM, ∑ r ∈ range hM, ∑ s ∈ range hM, ((hD 0 p q + hD 1 p q) * (hD 0 r s + hD 1 r s) - hD 0 p s * hD 0 q r - hD 1 p s * hD 1 q r) * ∫ (y : Space) (z : Space), (hb p * hb q) y * (hb r * hb s) z / ‖y - z‖) / 2 = (∑ p ∈ range hM, ∑ q ∈ range (p + 1), hw p q * ∑ r ∈ range hM, ∑ s ∈ range (r + 1), hw r s * (2 * (hT p q r s + hT p q s r) * hG p q r s)) / 2
  · congr 1
    --> ⊢ ∑ p ∈ range hM, … = ∑ p ∈ range hM, …
    rw [tri]; refine scg fun p hp => scg fun q hq => ?_
    --> p : ℕ;  hp : p < hM;  q : ℕ;  hq : q < p + 1
    --> ⊢ hw p q * ((∑ r ∈ range hM, …) + ∑ r ∈ range hM, ∑ s ∈ range hM, ((hD 0 q p + hD 1 q p) * (hD 0 r s + hD 1 r s) - hD 0 q s * hD 0 p r - hD 1 q s * hD 1 p r) * ∫ (y : Space) (z : Space), (hb q * hb p) y * (hb r * hb s) z / ‖y - z‖) = …
    congr 1
    simp only [← sum_add_distrib]
    --> ⊢ ∑ x ∈ range hM, ∑ x_1 ∈ range hM, ((((hD 0 p q + hD 1 p q) * (hD 0 x x_1 + hD 1 x x_1) - hD 0 p x_1 * hD 0 q x - hD 1 p x_1 * hD 1 q x) * ∫ (y : Space) (z : Space), (hb p * hb q) y * (hb x * hb x_1) z / ‖y - z‖) + ((hD 0 q p + hD 1 q p) * (hD 0 x x_1 + hD 1 x x_1) - hD 0 q x_1 * hD 0 p x - hD 1 q x_1 * hD 1 p x) * ∫ (y : Space) (z : Space), (hb q * hb p) y * (hb x * hb x_1) z / ‖y - z‖) = …
    rw [tri]; refine scg fun r hr => scg fun s hs => ?_
    --> r : ℕ;  hr : r < hM;  s : ℕ;  hs : s < r + 1  ⊢ (long)
    have e : ∫ y, ∫ z, (hb p * hb q) y * (hb r * hb s) z / ‖y - z‖ = hG p q r s := by
      simp only [Pi.mul_apply, hb, gto_repulsion (ab hp (q := q) (by omega)) (ab hr (q := s) (by omega))]
      simp [hermiteSum, hermiteCoulomb_zero, hG, boys0_eq, hK, hP, productCentre, sum_range_succ, prod_range_succ]
      generalize hA p + hA q = a; generalize hA r + hA s = b; /-> a b : ℝ  ⊢ (long) -/ ring
    have c (s) : hD s q p = hD s p q := by simp only [hD, mul_comm]
    rw [mul_comm (hb q), mul_comm (hb s), e, c, c, hT, hT]; ring
end W
end
end

-- Module Main
def Main.Facts : Prop :=
  (((0 : ℝ) < (Numerics.«lam» (0 : ℕ))) ∧ ((Numerics.«lam» (1 : ℕ)) < (0 : ℝ))) ∧
  ((-(8.92922 : ℝ)) ≤ (((((Numerics.«Elow» (0 : ℕ)) - Numerics.«Eup») - (0.0000001 : ℝ)) / (Numerics.«lam» (0 : ℕ))))) ∧
  ((((((Numerics.«Elow» (1 : ℕ)) - Numerics.«Eup») - (0.0000001 : ℝ)) / (Numerics.«lam» (1 : ℕ)))) < (14.27141 : ℝ)) ∧
  True
theorem Facts.Ref (h : _root_.Facts) : Ref.Facts :=
  ⟨h.1, trivial⟩
theorem Facts.Typ (h : _root_.Facts) : Typ.Facts :=
  ⟨h.2.1, h.2.2.1, h.2.2.2.1, h.2.2.2.2.1, h.2.2.2.2.2.1, trivial⟩
theorem Facts.Geo (h : _root_.Facts) : Geo.Facts :=
  ⟨h.2.2.2.2.2.2.1, h.2.2.2.2.2.2.2.1, h.2.2.2.2.2.2.2.2.1, h.2.2.2.2.2.2.2.2.2.1, trivial⟩
theorem Facts.Apx (h : _root_.Facts) : Apx.Facts :=
  ⟨h.2.2.2.2.2.2.2.2.2.2.1, h.2.2.2.2.2.2.2.2.2.2.2.1, h.2.2.2.2.2.2.2.2.2.2.2.2.1, h.2.2.2.2.2.2.2.2.2.2.2.2.2.1, trivial⟩
theorem Facts.Pot (h : _root_.Facts) : Pot.Facts := …  -- left out, as it's much like another proof
theorem Facts.Cell (h : _root_.Facts) : Cell.Facts := …  -- left out, as it's much like another proof
theorem Facts.Tree (h : _root_.Facts) : Tree.Facts :=
  ⟨h.2.2.2.2.2.2.2.2.2.2.2.2.2.2.2.2.2.2.2.2.2.2.1, h.2.2.2.2.2.2.2.2.2.2.2.2.2.2.2.2.2.2.2.2.2.2.2.1, h.2.2.2.2.2.2.2.2.2.2.2.2.2.2.2.2.2.2.2.2.2.2.2.2.1, h.2.2.2.2.2.2.2.2.2.2.2.2.2.2.2.2.2.2.2.2.2.2.2.2.2.1, trivial⟩
theorem Facts.Ext (h : _root_.Facts) : Ext.Facts :=
  ⟨h.2.2.2.2.2.2.2.2.2.2.2.2.2.2.2.2.2.2.2.2.2.2.2.2.2.2.1, h.2.2.2.2.2.2.2.2.2.2.2.2.2.2.2.2.2.2.2.2.2.2.2.2.2.2.2.1, trivial⟩
theorem Facts.Rad (h : _root_.Facts) : Rad.Facts := …  -- left out, as it's much like another proof
theorem Facts.Pair (h : _root_.Facts) : Pair.Facts :=
  ⟨h.2.2.2.2.2.2.2.2.2.2.2.2.2.2.2.2.2.2.2.2.2.2.2.2.2.2.2.2.2.2.2.2.2.2.1, trivial⟩
theorem Facts.Low (h : _root_.Facts) : Low.Facts :=
  ⟨h.2.2.2.2.2.2.2.2.2.2.2.2.2.2.2.2.2.2.2.2.2.2.2.2.2.2.2.2.2.2.2.2.2.2.2.1, trivial⟩
theorem Facts.Up (h : _root_.Facts) : Up.Facts :=
  ⟨h.2.2.2.2.2.2.2.2.2.2.2.2.2.2.2.2.2.2.2.2.2.2.2.2.2.2.2.2.2.2.2.2.2.2.2.2.1, h.2.2.2.2.2.2.2.2.2.2.2.2.2.2.2.2.2.2.2.2.2.2.2.2.2.2.2.2.2.2.2.2.2.2.2.2.2.1, trivial⟩
theorem Facts.Main (h : _root_.Facts) : Main.Facts := …  -- left out, as it's much like another proof
section
open QM Numerics in
theorem enclosure (h : Facts) : quantity ∈ Set.Icc ((Elow 0-Eup-0.0000001)/lam 0) ((Elow 1-Eup-0.0000001)/lam 1) := by
  obtain ⟨a, b⟩ := h.Main.1
  --> a : 0 < lam 0;  b : lam 1 < 0
  have l (s hs ψ) := W.lower (s := s) (ψ := ψ) ⟨h.Ref, h.Typ, h.Geo, h.Apx, h.Pot⟩ h.Cell h.Tree h.Ext h.Rad h.Pair h.Low hs
  --> l : ∀ s < 2, ∀ (ψ : (Fin 23 → Space) → ℝ), (molecule 23 12 nuclei).IsState ψ → Elow s ≤ (molecule 23 12 nuclei).energy ψ + lam s * mean (fun x => ∑ i, Real.cos (1.8 * (x i).ofLp 1)) ψ
  have e (y : Space) : inner ℝ (!₂[0, 1.8, 0] : Space) y = 1.8 * y 1 := by simp [PiLp.inner_apply, Fin.sum_univ_three, mul_comm]
  simp only [quantity, e]
  --> ⊢ (molecule 23 12 nuclei).groundValue (mean fun x => ∑ x_1, Real.cos (1.8 * (x x_1).ofLp 1)) ∈ …
  apply (regular_molecule _ _ _).groundValue_mem
  --> ⊢ ∀ᶠ (ψ : Config 23 → ℝ) in nearGround (molecule 23 12 nuclei), mean (fun x => …) ψ ∈ …
  filter_upwards [nearGround_state ((W.upper h.Up).trans_lt (show Eup < Eup + 0.0000001 by norm_num))] with ψ hψ
  --> ψ : Config 23 → ℝ
  --> hψ : (molecule 23 12 nuclei).IsState ψ ∧ (molecule 23 12 nuclei).energy ψ < Eup + 1e-7
  exact ⟨(div_le_iff₀ a).2 (by linarith [l 0 (by omega) ψ hψ.1, hψ.2]), (le_div_iff_of_neg b).2 (by linarith [l 1 (by omega) ψ hψ.1, hψ.2])⟩

theorem main : Facts → Claim (-8.92922) ∧ ¬Claim (14.27141) := fun h =>
  ⟨le_trans h.Main.2.1 (enclosure h).1, not_le.2 ((enclosure h).2.trans_lt h.Main.2.2.1)⟩
end
```
